# C₄H₇BO in a plasma: bounds proved in Lean

## Problem

I want rigorous lower and upper bounds on the ground-state energy of the molecule C₄H₇BO (SMILES B=C(O)C(=C)C) in a plasma, in hartree. Between every two charges, 1/r becomes exp(−μr)/r, as in Debye's theory, with μ = 0.25 per bohr. Otherwise the Hamiltonian is the nonrelativistic Coulomb one, with fixed point nuclei, and the energy includes their repulsion. The Lean file below gives their positions in bohr.

## Result

The exact value is between -280.8936 and -221.825. The bounds differ by 21% of the size of the lower one.

## The claim in Lean 4

```lean
import Mathlib

open MeasureTheory

abbrev Space := EuclideanSpace ℝ (Fin 3)

/-- `N` quantum particles: their masses, their potential energy, and a condition on their wave function. -/
structure Particles (N : ℕ) where
  mass : Fin N → ℝ
  potential : (Fin N → Space) → ℝ
  Allowed : ((Fin N → Space) → ℝ) → Prop

def Particles.IsState {N : ℕ} (S : Particles N) (ψ : (Fin N → Space) → ℝ) : Prop :=
  ContDiff ℝ (⊤ : ℕ∞) ψ ∧ HasCompactSupport ψ ∧ S.Allowed ψ ∧ ∫ x, ψ x ^ 2 = 1

noncomputable def kinetic {N : ℕ} (mass : Fin N → ℝ) (ψ : (Fin N → Space) → ℝ)
    (x : Fin N → Space) : ℝ :=
  ∑ i, ∑ k, fderiv ℝ ψ x (Pi.single i (EuclideanSpace.single k 1)) ^ 2 / (2 * mass i)

noncomputable def Particles.energy {N : ℕ} (S : Particles N) (ψ : (Fin N → Space) → ℝ) : ℝ :=
  ∫ x, (kinetic S.mass ψ x + S.potential x * ψ x ^ 2)

noncomputable def Particles.groundEnergy {N : ℕ} (S : Particles N) : ℝ :=
  sInf (S.energy '' {ψ | S.IsState ψ})

/-- The Pauli principle for electrons, of which the first `up` have spin up and the rest spin down. -/
def Pauli {N : ℕ} (up : ℕ) (ψ : (Fin N → Space) → ℝ) : Prop :=
  ∀ i j : Fin N, i ≠ j → (i.val < up ↔ j.val < up) → ∀ x, ψ (x ∘ Equiv.swap i j) = -ψ x

/-- The Coulomb energy of electrons at `x`, among nuclei given as (charge, position). -/
noncomputable def coulomb {N : ℕ} (nuclei : List (ℝ × Space)) (x : Fin N → Space) : ℝ :=
  ∑ i, ((∑ j ∈ Finset.Iio i, 1 / ‖x i - x j‖) - (nuclei.map fun n => n.1 / ‖x i - n.2‖).sum)

/-- The Coulomb repulsion of the nuclei, with each pair counted once. -/
noncomputable def nuclearRepulsion : List (ℝ × Space) → ℝ
  | [] => 0
  | n :: rest => (rest.map fun m => n.1 * m.1 / ‖n.2 - m.2‖).sum + nuclearRepulsion rest

/-- `N` electrons, `up` of them with spin up, among fixed nuclei. -/
noncomputable def molecule (N up : ℕ) (nuclei : List (ℝ × Space)) : Particles N where
  mass _ := 1
  potential x := coulomb nuclei x + nuclearRepulsion nuclei
  Allowed := Pauli up

/-- The same particles, with a further condition on their wave function. -/
def Particles.restrict {N : ℕ} (S : Particles N) (P : ((Fin N → Space) → ℝ) → Prop) : Particles N :=
  { S with Allowed := fun ψ => S.Allowed ψ ∧ P ψ }

/-- The same particles, with `V` added to their potential energy. -/
def Particles.perturb {N : ℕ} (S : Particles N) (V : (Fin N → Space) → ℝ) : Particles N :=
  { S with potential := fun x => S.potential x + V x }

/-- The energy levels, by the min-max principle. They are counted from 0, with multiplicity. -/
noncomputable def Particles.level {N : ℕ} (S : Particles N) (k : ℕ) : ℝ :=
  sInf {E | ∃ ψ : Fin (k + 1) → (Fin N → Space) → ℝ, ∀ c : Fin (k + 1) → ℝ, ∑ a, c a ^ 2 = 1 →
    S.IsState (∑ a, c a • ψ a) ∧ S.energy (∑ a, c a • ψ a) ≤ E}

noncomputable def mean {N : ℕ} (f ψ : (Fin N → Space) → ℝ) : ℝ :=
  ∫ x, f x * ψ x ^ 2

/-- The value of `A` in the ground state, or its least value if there are several: the lower limit of
`A ψ` as the energy of `ψ` tends to the lowest. -/
noncomputable def Particles.groundValue {N : ℕ} (S : Particles N) (A : ((Fin N → Space) → ℝ) → ℝ) : ℝ :=
  sSup {a | ∃ ε > 0, ∀ ψ, S.IsState ψ → S.energy ψ ≤ S.groundEnergy + ε → a ≤ A ψ}

/-- The repulsion of the nuclei, if two unit charges a distance `r` apart have the energy `v r`. -/
noncomputable def screenedRepulsion (v : ℝ → ℝ) : List (ℝ × Space) → ℝ
  | [] => 0
  | n :: rest => (rest.map fun m => n.1 * m.1 * v ‖n.2 - m.2‖).sum + screenedRepulsion v rest

/-- `molecule`, with `v r` in place of every `1 / r`. -/
noncomputable def screened (v : ℝ → ℝ) (N up : ℕ) (nuclei : List (ℝ × Space)) : Particles N where
  mass _ := 1
  potential x := screenedRepulsion v nuclei +
    ∑ i, ((∑ j ∈ Finset.Iio i, v ‖x i - x j‖) - (nuclei.map fun n => n.1 * v ‖x i - n.2‖).sum)
  Allowed := Pauli up

noncomputable def nuclei : List (ℝ × Space) :=
  [(5, !₂[0.004, -3.107, 1.935]), (6, !₂[0, -0.494, 1.455]), (8, !₂[-0.004, 1.461, 3.228]),
   (6, !₂[0.001, 0.404, -1.175]), (6, !₂[0.004, 2.857, -1.725]), (6, !₂[-0.003, -1.609, -3.177]),
   (1, !₂[0.008, -5.244, 2.286]), (1, !₂[0.001, 0.749, 4.897]), (1, !₂[0.004, 4.265, -0.261]),
   (1, !₂[0.005, 3.514, -3.651]), (1, !₂[1.646, -2.826, -2.978]), (1, !₂[-1.682, -2.789, -3.007]),
   (1, !₂[0.022, -0.763, -5.048])]

noncomputable def quantity : ℝ :=
  (screened (fun r => Real.exp (-0.25 * r) / r) 44 22 nuclei).groundEnergy

def Claim (bound : ℝ) : Prop :=
  bound ≤ quantity
```

## Numerical facts

These assertions were checked in ball arithmetic. The proof assumes them, as the proposition `Facts` about exact real numbers, with their definitions in the namespace `Numerics`. A body of `...` stands for an array in the certificate.

```python
NU=24
def ex(i:Nat)->Real: ...
def ce(i:Nat,j:Nat)->Real: ...
def co(i:Nat,j:Nat)->Real: ...
def ua(i:Nat)->Real: ...
def uc(i:Nat)->Real: ...
def na(i:Nat)->Real: ...
def nc(i:Nat)->Real: ...
def R(i:Nat)->Real: ...
def VV(i:Nat,j:Nat,k:Nat)->Real: ...
def LL(i:Nat,j:Nat,k:Nat)->Real: ...
def ap(i:Nat,j:Nat)->Real: ...
def rc(i:Nat,j:Nat,k:Nat)->Real: ...
def kn(i:Nat)->Real: ...
def sc(i:Nat,j:Nat,k:Nat)->Real: ...
def be(i:Nat,j:Nat,k:Nat)->Real: ...
def ka(i:Nat)->Real: ...
def kc(i:Nat)->Real: ...
def ZZ(i:Nat)->Real: ...
def TU(i:Nat,j:Nat,k:Nat)->Nat: ...
def top(i:Nat)->Nat: ...
def XI(i:Nat,j:Nat)->Nat: ...
def X(A:Nat,c:Nat)->Real:
    return (real(XI(A,c))-8000)/1000
def dn(A:Nat,B:Nat)->Real:
    return sum((X(A,c)-X(B,c))**2 for c in range(3))
def vv(r:Real)->Real:
    return exp(-0.25*r)/r
def p3(x:Real)->Real:
    return x*sqrt(x)
def ov(x:Real,y:Real,r:Real)->Real:
    return p3(pi/(x+y))*exp(-(x*y/(x+y))*r)
EN=sum(ZZ(A)*ZZ(B)*vv(sqrt(dn(A,B))) if A < B else 0 for A in range(13) for B in range(13))
assert all(0<ka(k) and 0<=kc(k) for k in range(16))
assert all(0<be(A,k,j) and 0<=sc(A,k,j) for A in range(13) for k in range(16) for j in range(4))
assert all(kn(j)<kn(j+1) and 0<=rc(q,A,j) for q in range(2) for A in range(13) for j in range(38))
def rp(q:Nat,A:Nat,r:Real)->Real:
    return sum(rc(q,A,j)*max(0,min(1,(kn(j+1)-r)/(kn(j+1)-kn(j)))) for j in range(38))
assert all(100000000*rp(q,A,sqrt(i/200))<=TU(q,A,i) for q in range(2) for A in range(13) for i in range(6001))
def dd(a:Nat,m:Nat,i:Nat)->Nat:
    return (m*i-a)+(a-(m*i+m))
def box(q:Nat,m:Nat,i:Nat,j:Nat,k:Nat)->Nat:
    return sum(TU(q,A,min(6000,(dd(XI(A,0),m,i)**2+dd(XI(A,1),m,j)**2+dd(XI(A,2),m,k)**2)//5000)) for A in range(13))
assert all(box(q,40,i,j,k)<=top(q) or all(box(q,10,4*i+a,4*j+b,4*k+c)<=top(q) for a in range(4) for b in range(4) for c in range(4)) for q in range(2) for i in range(400) for j in range(400) for k in range(400))
assert top(0)==100000000 and all(1<=XI(A,c) and XI(A,c)<16000 for A in range(13) for c in range(3))
def SS(A:Nat,k:Nat,r:Real)->Real:
    return sum(sc(A,k,j)*ov(ka(k),be(A,k,j),r**2) for j in range(4))
@table(16)
def oo(k:Nat)->Real:
    return ov(ka(k),ka(k),0)
def hub(x:Real,y:Real,z:Real)->Real:
    return min(x/z,y)*x-min(x/z,y)**2*z/2
def UU(A:Nat,r:Real)->Real:
    return sum(kc(k)*SS(A,k,r) for k in range(7))+sum(kc(7+k)*hub(SS(A,7+k,r),sqrt(rp(0,A,r)),oo(7+k)) for k in range(9))
def YY(A:Nat,r:Real)->Real:
    return rp(1,A,r)+UU(A,r)+ZZ(A)*0.0000185
@table(13,24000)
def pl(A:Nat,i:Nat)->Real:
    return R(i)**2*rp(0,A,R(i+1))/2
@table(13,24000)
def wl(A:Nat,i:Nat)->Real:
    return R(i)**2*YY(A,R(i+1))-ZZ(A)*(R(i+1)*exp(-0.25*R(i)))
def V(q:Nat,A:Nat,i:Nat,j:Nat)->Real:
    return VV(A,i,j) if q==0 else (ap(A,i) if j==0 else (real(i)-24000 if j==3 or j==5 else 0))
def L(q:Nat,A:Nat,i:Nat,j:Nat)->Real:
    return LL(A,i,j) if q==0 else 0
def dV(q:Nat,A:Nat,i:Nat,j:Nat)->Real:
    return (V(q,A,i+1,j)-V(q,A,i,j))/(R(i+1)-R(i))
def mat(q:Nat,A:Nat,i:Nat,m:Nat,n:Nat,a:Nat,b:Nat)->Real:
    return 0 if b < a else ((pl(A,i) if b==0 else 2*V(q,A,m,b-1)) if a==0 else ((wl(A,i)+q*rp(0,A,R(i+1))+dV(q,A,i,0)+2*(L(q,A,n,0)*V(q,A,m,1)+L(q,A,n,1)*V(q,A,m,2)) if b==1 else 2*(dV(q,A,i,b-1)+L(q,A,n,0)*V(q,A,m,b+1)+L(q,A,n,1)*V(q,A,m,b+2))) if a==1 else (1+b-a)*dV(q,A,i,a+b-1)))
assert 0<R(0) and R(24000)==30 and vv(30)<=0.0000185 and all(R(i)<R(i+1) for i in range(24000))
assert all(psd(4,lambda a,b:mat(q,A,i,i+m,i+n,a,b)) for q in range(2) for A in range(13) for i in range(24000) for m in range(2) for n in range(2))
assert all(LL(A,0,j)==0 and LL(A,24000,j)==0 for A in range(13) for j in range(2))
assert all(V(q,A,24000,j)==(1-real(q) if j==3 or j==5 else 0) for q in range(2) for A in range(13) for j in range(6))
assert all(0<ZZ(A) and 2*ZZ(A)*R(0)<=rp(0,A,R(0)) and ZZ(A)*R(0)**2<=V(q,A,0,0) for q in range(2) for A in range(13))
def nl(A:Nat,j:Nat)->Real:
    return sum((R(i+1)-R(i))*(max(LL(A,i,j)**2,LL(A,i+1,j)**2)/R(i)**2) for i in range(24000))
def QQ(k:Nat,A:Nat,B:Nat)->Real:
    return sum(sc(A,k,i)*sc(B,k,j)*ov(be(A,k,i),be(B,k,j),dn(A,B)) for i in range(4) for j in range(4))
CC=sum(kc(k)*(22*oo(k)+sum(QQ(k,A,B) for A in range(13) for B in range(13))/2) for k in range(7))+sum(kc(7+k)*(sum(QQ(7+k,A,A) for A in range(13))/2) for k in range(9))
low=EN-CC-946*0.000006-44*(top(1)/100000000+sum(ZZ(A)*0.0000185 for A in range(13)))-2*sum(nl(A,j) for A in range(13) for j in range(2))
def gr(i:Nat)->Real:
    return 0.000001*exp(i/50000)
def GL(r:Real)->Real:
    return sum(kc(k)*ov(ka(k),ka(k),r**2) for k in range(16))-0.000006
def GN(r:Real)->Real:
    return sum(nc(k)*exp(-na(k)*r**2) for k in range(62))-0.000001
def GU(r:Real)->Real:
    return sum(uc(k)*exp(-ua(k)*r**2) for k in range(NU))+0.000011
assert all(0<na(k) and 0<=nc(k) for k in range(62))
assert all(0<ua(k) and 0<=uc(k) for k in range(NU))
assert GL(0)<=vv(gr(0)) and GL(gr(900000))<=0 and all(GL(gr(i))<=vv(gr(i+1)) for i in range(900000))
assert GN(0)<=vv(gr(0)) and GN(gr(900000))<=0 and all(GN(gr(i))<=vv(gr(i+1)) for i in range(900000))
assert vv(gr(900000))<=0.000011 and all(vv(gr(i))<=GU(gr(i+1)) for i in range(900000))
assert all(0<ex(a) for a in range(123))
def de(a:Nat,b:Nat)->Real:
    return sum((ce(a,c)-ce(b,c))**2 for c in range(3))
@table(123,123)
def S(a:Nat,b:Nat)->Real:
    return ov(ex(a),ex(b),de(a,b))
@table(22,22)
def M(i:Nat,j:Nat)->Real:
    return sum(co(i,a)*co(j,b)*S(a,b) for a in range(123) for b in range(123))
@table(22,22)
def T(i:Nat,k:Nat)->Real:
    return (1 if k==i else 0)-sum(sum(T(j,b)*M(i,b) for b in range(22))/sum(T(j,a)*T(j,b)*M(a,b) for a in range(22) for b in range(22))*T(j,k) for j in range(i))
@table(22)
def TN(j:Nat)->Real:
    return sum(T(j,a)*T(j,b)*M(a,b) for a in range(22) for b in range(22))
assert all(0<TN(i) for i in range(22))
@table(22,123)
def C(i:Nat,a:Nat)->Real:
    return sum(T(i,k)/sqrt(TN(i))*co(k,a) for k in range(22))
@table(123,123)
def D(a:Nat,b:Nat)->Real:
    return sum(C(i,a)*C(i,b) for i in range(22))
@table(123,123,3)
def P(a:Nat,b:Nat,c:Nat)->Real:
    return (ex(a)*ce(a,c)+ex(b)*ce(b,c))/(ex(a)+ex(b))
def sm(x:Real,y:Real,r:Real)->Real:
    return exp(-(x/(1+x*y))*r)/p3(1+x*y)
def su(y:Real,r:Real)->Real:
    return sum(uc(k)*sm(ua(k),y,r) for k in range(NU))+0.000011
def sn(y:Real,r:Real)->Real:
    return sum(nc(k)*sm(na(k),y,r) for k in range(62))-0.000001
def eri(a:Nat,b:Nat,c:Nat,d:Nat)->Real:
    return S(a,b)*S(c,d)*su(1/(ex(a)+ex(b))+1/(ex(c)+ex(d)),sum((P(a,b,k)-P(c,d,k))**2 for k in range(3)))
EK=sum(D(a,b)*(S(a,b)*(ex(a)*ex(b)/(ex(a)+ex(b)))*(2-4*(ex(a)*ex(b)/(ex(a)+ex(b)))*(ce(a,c)-ce(b,c))**2)) for c in range(3) for a in range(123) for b in range(123))
def EA(A:Nat)->Real:
    return sum(D(a,b)*(S(a,b)*sn(1/(ex(a)+ex(b)),sum((P(a,b,c)-X(A,c))**2 for c in range(3)))) for a in range(123) for b in range(123))
MM=sum(sum(abs(C(i,a)) for a in range(123))**2 for i in range(22))
def wt(a:Nat,b:Nat)->Real:
    return 1 if b==a else 2
EE=sum(wt(a,b)*sum(wt(c,d)*((2*D(a,b)*D(c,d)-(D(a,c)*D(b,d)+D(a,d)*D(b,c))/2)*eri(a,b,c,d)) for c in range(123) for d in range(c+1)) for a in range(123) for b in range(a+1))
upp=EN+EK-2*sum(ZZ(A)*EA(A) for A in range(13))+EE+132*MM*(4*pi/1000000**2)
assert -280.8936<=show(low) and show(upp)< -221.825
assert ZZ(0)==5 and XI(0,0)==8004 and XI(0,1)==4893 and XI(0,2)==9935 and ZZ(1)==6 and XI(1,0)==8000 and XI(1,1)==7506 and XI(1,2)==9455 and ZZ(2)==8 and XI(2,0)==7996 and XI(2,1)==9461 and XI(2,2)==11228 and ZZ(3)==6 and XI(3,0)==8001 and XI(3,1)==8404 and XI(3,2)==6825 and ZZ(4)==6 and XI(4,0)==8004 and XI(4,1)==10857 and XI(4,2)==6275 and ZZ(5)==6 and XI(5,0)==7997 and XI(5,1)==6391 and XI(5,2)==4823 and ZZ(6)==1 and XI(6,0)==8008 and XI(6,1)==2756 and XI(6,2)==10286 and ZZ(7)==1 and XI(7,0)==8001 and XI(7,1)==8749 and XI(7,2)==12897 and ZZ(8)==1 and XI(8,0)==8004 and XI(8,1)==12265 and XI(8,2)==7739 and ZZ(9)==1 and XI(9,0)==8005 and XI(9,1)==11514 and XI(9,2)==4349 and ZZ(10)==1 and XI(10,0)==9646 and XI(10,1)==5174 and XI(10,2)==5022 and ZZ(11)==1 and XI(11,0)==6318 and XI(11,1)==5211 and XI(11,2)==4993 and ZZ(12)==1 and XI(12,0)==8022 and XI(12,1)==7237 and XI(12,2)==2952
```

## Proof

Comments that start with `-->` or `/->` are Lean's own output: what is new in the first goal and its hypotheses before the next tactic, apart from very long entries. In them, … is a subterm that hasn't changed since that goal or hypothesis was last shown.

```lean
open Numerics Real Finset
set_option maxHeartbeats 1000000
noncomputable section
theorem Facts.fk (h:Facts) : type_of% (h.1) := h.1
theorem Facts.fs (h:Facts) : type_of% (h.2.1) := h.2.1
theorem Facts.fr (h:Facts) : type_of% (h.2.2.1) := h.2.2.1
theorem Facts.ft (h:Facts) : type_of% (h.2.2.2.1) := h.2.2.2.1
theorem Facts.fb (h:Facts) : type_of% (h.2.2.2.2.1) := h.2.2.2.2.1
theorem Facts.fx (h:Facts) : type_of% (h.2.2.2.2.2.1) := h.2.2.2.2.2.1
theorem Facts.fR (h:Facts) : type_of% (h.2.2.2.2.2.2.1) := h.2.2.2.2.2.2.1
theorem Facts.fp (h:Facts) : type_of% (h.2.2.2.2.2.2.2.1) := h.2.2.2.2.2.2.2.1

-- Left out here: 18 repetitive declarations (fL, fV, f0, …, sum).
open MeasureTheory
section
variable {α:Type} [MeasureSpace α] {f g:α→ℝ} {a b:ℝ}
lemma HI.rs (n:ℕ) {f:ℕ→α→ℝ} {c:ℕ→ℝ} (h:∀i<n,HI (f i) (c i)) : HI (fun x=>∑i∈range n,f i x) (∑i∈range n,c i) := HI.sum _ fun i m=>h i (mem_range.1 m)
lemma HI.us {ι} [Fintype ι] {f:ι→α→ℝ} {c:ι→ℝ} (h:∀i,HI (f i) (c i)) : HI (fun x=>∑i,f i x) (∑i,c i) := HI.sum _ fun i _=>h i
lemma HI.cg (h:HI f a) (e:∀x,g x=f x) (k:b=a) : HI g b := by rwa [funext e,k]
lemma HI.le (h:HI f a) (k:HI g b) (e:∀x,f x≤g x) : a≤b := by rw [←h.2,←k.2]; exact integral_mono h.1 k.1 e
lemma HI.lea (h:HI f a) (k:HI g b) (e:∀ᵐ x,f x≤g x) : a≤b := by rw [←h.2,←k.2]; exact integral_mono_ae h.1 k.1 e
lemma HI.nn (h:HI f a) (e:∀x,0≤f x) : 0≤a := h.2 ▸ integral_nonneg e
lemma ssm {ι κ} (s:Finset ι) (t:Finset κ) (c f:ι→ℝ) (d g:κ→ℝ) : (∑i∈s,c i*f i)*(∑j∈t,d j*g j)=∑i∈s,∑j∈t,c i*d j*(f i*g j) := by
  rw [sum_mul_sum]; congr! 2; ring
end
macro "sr" : tactic => `(tactic| ((repeat (refine Finset.sum_congr rfl fun _ _=>?_)); ring))
lemma tri {n} (f:Fin n→Fin n→ℝ) (h:∀i j,f i j=f j i) : ∑i,∑j,f i j=2*(∑i,∑j∈Iio i,f i j)+∑i,f i i := …  -- left out, as it's much like another proof
def G (a:ℝ) (A x:Space) := exp (-a*‖x-A‖^2)
def pt (f:ℕ→ℝ) : Space := !₂[f 0,f 1,f 2]
lemma ns (x:Space) : ‖x‖^2=x 0^2+x 1^2+x 2^2 := by simp [EuclideanSpace.norm_sq_eq,Fin.sum_univ_three]
lemma ptd (f g) : ‖pt f-pt g‖^2=∑c∈range 3,(f c-g c)^2 := by simp [ns,pt,sum_range_succ]
lemma gmul {a b:ℝ} (ha:0<a) (hb:0<b) (A B x) : G a A x*G b B x=exp (-(a*b/(a+b))*‖A-B‖^2)*G (a+b) ((a+b)⁻¹•(a•A+b•B)) x := by
  simp only [G,←exp_add,ns]; congr 1; simp; field_simp; ring
lemma gI {a:ℝ} (ha:0<a) (A) : HI (G a A) (p3 (π/a)) := by
  have : ∫x,G a A x=p3 (π/a) := by
    unfold G
    rw [integral_sub_right_eq_self (fun x:Space=>exp (-a*‖x‖^2)),GaussianFourier.integral_rexp_neg_mul_sq_norm ha,p3,sqrt_eq_rpow,←rpow_one_add' (by positivity) (by norm_num)]
    norm_num
  exact ⟨.of_integral_ne_zero (by rw [this,p3]; positivity),this⟩
lemma ovI {a b:ℝ} (ha:0<a) (hb:0<b) (A B) : HI (fun x=>G a A x*G b B x) (ov a b (‖A-B‖^2)) :=
  ((gI (add_pos ha hb) _).mul _).cg (gmul ha hb A B) (mul_comm _ _)
lemma yI {l:ℝ} (h:0<l) : HI (fun x:Space=>exp (-l*‖x‖)/‖x‖) (4*π/l^2) := by
  have : ∫x:Space,exp (-l*‖x‖)/‖x‖=4*π/l^2 := by
    rw [integral_fun_norm_addHaar volume (fun r=>exp (-l*r)/r),setIntegral_congr_fun measurableSet_Ioi (g:=fun t:ℝ=>t^((2:ℝ)-1)*exp (-(l*t))),Real.integral_rpow_mul_exp_neg_mul_Ioi two_pos h]
    --> ⊢ Module.finrank ℝ Space • volume.real (Metric.ball 0 1) • ((1 / l) ^ 2 * Gamma 2) = 4 * π / l ^ 2
    · simp [Measure.real]; rw [ENNReal.toReal_ofReal (by positivity)]; /-> ⊢ 3 * (π * 4 / 3 * (l ^ 2)⁻¹) = 4 * π / l ^ 2 -/ ring
    --> ⊢ Set.EqOn (fun y => y ^ (Module.finrank ℝ Space - 1) • (rexp (-l * y) / y)) (fun t => t ^ (2 - 1) * rexp (-(l * t))) (Set.Ioi 0)
    · intro x (hx:0<x); norm_num; /-> x : ℝ;  hx : 0 < x  ⊢ x ^ 2 * (rexp (-(l * x)) / x) = x * rexp (-(l * x)) -/ field_simp
  exact ⟨.of_integral_ne_zero (by rw [this]; positivity),this⟩
lemma vI : Integrable (fun x:Space=>vv ‖x‖) := (yI (l:=0.25) (by norm_num)).1
lemma vanti {a b:ℝ} (h:0<a) (k:a≤b) : vv b≤vv a := div_le_div₀ (exp_pos _).le (exp_le_exp.2 (by linarith)) h k
lemma cover (g:ℕ→ℝ) (n:ℕ) (r:ℝ) : r≤g 0 ∨ g n≤r ∨ ∃i<n,g i≤r ∧ r≤g (i+1) := by
  induction n with
  | zero => have:=le_total r (g 0); tauto
  | succ n ih =>
    rcases ih with h|h|⟨i,a,b⟩
    · tauto
    · exact .inr ((le_total _ _).imp_right fun k=>⟨n,by omega,h,k⟩)
    · exact .inr (.inr ⟨i,by omega,b⟩)
lemma grp (i) : 0<gr i := by unfold gr; positivity
lemma below {F:ℝ→ℝ} {n} (m:∀a b,0≤a→a≤b→F b≤F a) (h:F 0≤vv (gr 0) ∧ F (gr n)≤0 ∧ ∀i<n,F (gr i)≤vv (gr (i+1))) {r} (p:0<r) : F r≤vv r := by
  rcases cover gr n r with k|k|⟨i,a,b,c⟩
  --> k : r ≤ gr 0
  · exact (m _ _ le_rfl p.le).trans (h.1.trans (vanti p k))
  --> k : gr n ≤ r
  · exact (m _ _ (grp _).le k).trans (h.2.1.trans (by unfold vv; /-> ⊢ 0 ≤ rexp (-0.25 * r) / r -/ positivity))
  --> i : ℕ;  a : i < n;  b : gr i ≤ r;  c : r ≤ gr (i + 1)
  · exact (m _ _ (grp _).le b).trans ((h.2.2 i a).trans (vanti p c))
lemma rle {n} {f g:ℕ→ℝ} (h:∀i<n,f i≤g i) : ∑i∈range n,f i≤∑i∈range n,g i := sum_le_sum fun i m=>h i (mem_range.1 m)
abbrev Cf (n:ℕ) := Fin n→Space
abbrev ins {n} (i:Fin (n+1)) (z:Space) (y:Cf n) : Cf (n+1) := Fin.insertNth (α:=fun _=>Space) i z y
lemma insI {n} (i:Fin (n+1)) (F:Cf (n+1)→ℝ) : Integrable (fun p:Space×Cf n=>F (ins i p.1 p.2)) (volume.prod volume) ↔ Integrable F := …  -- left out, as it's much like another proof
lemma slice {n} (i:Fin (n+1)) {F:Cf (n+1)→ℝ} (h:Integrable F) : HI (fun y=>∫z,F (ins i z y)) (∫x,F x) :=
  ⟨((insI i F).2 h).integral_prod_right,(integral_prod_symm _ ((insI i F).2 h)).symm.trans
    ((volume_preserving_piFinSuccAbove (fun _=>Space) i).symm.integral_comp' F)⟩
lemma prI {n} {f:Fin n→Space→ℝ} {c:Fin n→ℝ} (h:∀k,HI (f k) (c k)) : HI (fun x:Cf n=>∏k,f k (x k)) (∏k,c k) := …  -- left out, as it's much like another proof
lemma oneI {n} {f:Fin n→Space→ℝ} {c:Fin n→ℝ} (h:∀k,HI (f k) (c k)) (i) {g:Space→ℝ} {a} (hg:HI g a) : HI (fun x:Cf n=>g (x i)*∏k∈univ.erase i,f k (x k)) (a*∏k∈univ.erase i,c k) := by
  refine (prI (f:=fun k=>if k=i then g else f k) (c:=fun k=>if k=i then a else c k) fun k=>by split_ifs; exacts [hg,h k]).cg (fun x=>?_) ?_
  all_goals
    rw [←mul_prod_erase univ _ (mem_univ i)]; simp only [if_true]; congr 1
    exact prod_congr rfl fun k m=>by simp [ne_of_mem_erase m]
lemma oneW {n} {f:Fin n→Space→ℝ} {c:Fin n→ℝ} (h:∀k,HI (f k) (c k)) (i) {w:Space→ℝ} {a} (hg:HI (fun z=>w z*f i z) a) : HI (fun x:Cf n=>w (x i)*∏k,f k (x k)) (a*∏k∈univ.erase i,c k) :=
  (oneI h i hg).cg (fun x=>by rw [←mul_prod_erase univ _ (mem_univ i),mul_assoc]) rfl
lemma twoI {n} {f:Fin (n+1)→Space→ℝ} {c:Fin (n+1)→ℝ} (h:∀k,HI (f k) (c k)) (i j) (ne:j≠i) (w:Space→Space→ℝ)
    (hw:Integrable fun p:Space×Space=>w p.1 p.2*f i p.1*f j p.2) :
    HI (fun x:Cf (n+1)=>w (x i) (x j)*∏k,f k (x k)) ((∫p:Space×Space,w p.1 p.2*f i p.1*f j p.2)*∏k,if k=i ∨ k=j then 1 else c k) := by
  obtain ⟨j,rfl⟩:=Fin.exists_succAbove_eq ne
  --> j : Fin n;  ne : i.succAbove j ≠ i
  --> hw : Integrable (fun p => w p.1 p.2 * f i p.1 * f (i.succAbove j) p.2) volume
  --> ⊢ HI (fun x => w (x i) (x (i.succAbove j)) * ∏ k, f k (x k)) ((∫ (p : Space × Space), w p.1 p.2 * f i p.1 * f (i.succAbove j) p.2) * ∏ k, if k = i ∨ k = i.succAbove j then 1 else c k)
  have I: Integrable (fun x:Cf (n+1)=>w (x i) (x (i.succAbove j))*∏k,f k (x k)) := by
    rw [←insI i]
    --> ⊢ Integrable (fun p => w (ins i p.1 p.2 i) (ins i p.1 p.2 (i.succAbove j)) * ∏ k, f k (ins i p.1 p.2 k)) (volume.prod volume)
    cases n with
    --> f : Fin (0 + 1) → Space → ℝ;  c : Fin (0 + 1) → ℝ;  h : ∀ (k : Fin (0 + 1)), HI (f k) (c k)
    --> i : Fin (0 + 1);  j : Fin 0
    | zero => exact j.elim0
    | succ n =>
    --> f : Fin (n + 1 + 1) → Space → ℝ;  c : Fin (n + 1 + 1) → ℝ
    --> h : ∀ (k : Fin (n + 1 + 1)), HI (f k) (c k);  i : Fin (n + 1 + 1);  j : Fin (n + 1)
    have a:=hw.mul_prod (prI fun k=>h (i.succAbove (j.succAbove k))).1
    --> a : Integrable (fun z => w z.1.1 z.1.2 * f i z.1.1 * f (i.succAbove j) z.1.2 * ∏ k, f (i.succAbove (j.succAbove k)) (z.2 k)) (volume.prod volume)
    have m:=((MeasurePreserving.id (volume:Measure Space)).prod (volume_preserving_piFinSuccAbove (fun _=>Space) j))
    --> m : MeasurePreserving (Prod.map id ⇑(MeasurableEquiv.piFinSuccAbove (fun x => Space) j)) (volume.prod volume) (volume.prod volume)
    have b:=((measurePreserving_prodAssoc volume volume volume).symm.comp m).integrable_comp_of_integrable a
    --> b : Integrable ((fun z => w z.1.1 z.1.2 * f i z.1.1 * f (i.succAbove j) z.1.2 * ∏ k, f (i.succAbove (j.succAbove k)) (z.2 k)) ∘ ⇑MeasurableEquiv.prodAssoc.symm ∘ Prod.map id ⇑(MeasurableEquiv.piFinSuccAbove (fun x => Space) j)) (volume.prod volume)
    refine b.congr (.of_forall fun p=>?_)
    --> p : Space × (Fin (n + 1) → Space)
    --> ⊢ ((fun z => w z.1.1 z.1.2 * f i z.1.1 * f (i.succAbove j) z.1.2 * ∏ k, f (i.succAbove (j.succAbove k)) (z.2 k)) ∘ ⇑MeasurableEquiv.prodAssoc.symm ∘ Prod.map id ⇑(MeasurableEquiv.piFinSuccAbove (fun x => Space) j)) p = … p
    simp only [Fin.prod_univ_succAbove _ i,Fin.prod_univ_succAbove _ j]
    --> ⊢ … = … * (f i (ins i p.1 p.2 i) * (f (i.succAbove j) (ins i p.1 p.2 (i.succAbove j)) * ∏ i_1, f (i.succAbove (j.succAbove i_1)) (ins i p.1 p.2 (i.succAbove (j.succAbove i_1)))))
    simp [MeasurableEquiv.prodAssoc,mul_assoc,Fin.removeNth,ins]
  refine ⟨I,(slice i I).2.symm.trans (HI.cg (oneW (fun k=>h (i.succAbove k)) j (w:=fun y=>∫z,w z y*f i z)
    (HI.cg ⟨hw.integral_prod_right,(integral_prod_symm _ hw).symm⟩ (fun y=>by simp only [integral_mul_const]) rfl)) (fun y=>?_) ?_).2⟩
  --> y : Cf n
  --> ⊢ ∫ (z : Space), w (ins i z y i) (ins i z y (i.succAbove j)) * ∏ k, f k (ins i z y k) = (∫ (z : Space), w z (y j) * f i z) * ∏ k, f (i.succAbove k) (y k)
  · simp [Fin.prod_univ_succAbove _ i,←mul_assoc,integral_mul_const,ins]
  --> ⊢ … = (∫ (z : Space × Space), w z.1 z.2 * f i z.1 * f (i.succAbove j) z.2 ∂volume.prod volume) * ∏ k ∈ univ.erase j, c (i.succAbove k)
  · congr 1; rw [Fin.prod_univ_succAbove _ i]; /-> ⊢ ((if i = i ∨ i = i.succAbove j then 1 else c i) * ∏ i_1, if i.succAbove i_1 = i ∨ i.succAbove i_1 = i.succAbove j then 1 else c (i.succAbove i_1)) = … -/ simp [prod_ite,filter_ne']
structure Ni (f:Space→ℝ) : Prop where
  i : Integrable f
  b : ∃c,∀x,‖f x‖≤c
lemma Ni.im {f g:Space→ℝ} (h:Ni f) (k:Integrable g) : Integrable fun x=>g x*f x := h.b.elim fun _ b=>k.mul_bdd h.i.1 (.of_forall b)
lemma Gle {a} (h:0<a) (A x) : ‖G a A x‖≤1 := by simp [G]; positivity
lemma Gni {a} (h:0<a) (A) : Ni (G a A) := ⟨(gI h A).1,1,Gle h A⟩
lemma convI {w g:Space→ℝ} {a b} (h:HI w a) (k:HI g b) : HI (fun p:Space×Space=>g p.2*w (p.1-p.2)) (b*a) := by
  have I:Integrable (fun p:Space×Space=>g p.2*w (p.1-p.2)) (volume.prod volume):=k.1.convolution_integrand (ContinuousLinearMap.mul ℝ ℝ) h.1
  refine ⟨I,(integral_prod_symm _ I).trans ?_⟩
  --> ⊢ ∫ (y : Space) (x : Space), g (x, y).2 * w ((x, y).1 - (x, y).2) = b * a
  simp only [integral_const_mul,integral_sub_right_eq_self w,h.2,integral_mul_const,k.2]
lemma pairI {f g} (h:Ni f) (k:Ni g) : Integrable fun p:Space×Space=>vv ‖p.1-p.2‖*f p.1*g p.2 := by
  obtain ⟨c,b⟩:=h.b
  --> c : ℝ;  b : ∀ (x : Space), ‖f x‖ ≤ c
  exact ((convI (.of vI) (.of k.i)).1.mul_bdd h.i.1.comp_fst (.of_forall fun p=>b p.1)).congr (.of_forall fun p=>by ring)
lemma imc {E:Type} [NormedAddCommGroup E] [MeasureSpace E] [OpensMeasurableSpace E] {f g:E→ℝ} (h:Integrable f) (c:Continuous g) (s:HasCompactSupport g) : Integrable fun x=>f x*g x :=
  (s.exists_bound_of_continuous c).elim fun _ b=>h.mul_bdd c.aestronglyMeasurable (.of_forall b)
lemma csq {E:Type} [TopologicalSpace E] {g:E→ℝ} (s:HasCompactSupport g) : HasCompactSupport fun x=>g x^2 := s.comp_left (g:=fun x:ℝ=>x^2) (by simp)
def Sy := screened vv 44 22 nuclei
lemma potE (h:Facts) (x) : Sy.potential x=EN+(∑i,∑j∈Iio i,vv ‖x i-x j‖)-∑i,∑A∈range 13,ZZ A*vv ‖x i-pt (X A)‖ := by
  have e:nuclei=[0,1,2,3,4,5,6,7,8,9,10,11,12].map fun A=>(ZZ A,pt (X A)) := by
    simp only [List.map,pt,X,h.fX,nuclei]; norm_num
  have d (A B): √(dn A B)=‖pt (X A)-pt (X B)‖ := by rw [dn,←ptd,sqrt_sq (norm_nonneg _)]
  have a:screenedRepulsion vv nuclei=EN := by
    simp only [e,EN,d,sum_range_succ,sum_range_zero]; simp [screenedRepulsion]; ring
  have b (z:Space): (nuclei.map fun n=>n.1*vv ‖z-n.2‖).sum=∑A∈range 13,ZZ A*vv ‖z-pt (X A)‖ := by
    simp [e,sum_range_succ]; ring
  simp only [Sy,screened,a,b,sum_sub_distrib]; /-> ⊢ EN + (∑ x_1, ∑ j < x_1, vv ‖x x_1 - x j‖ - ∑ x_1, ∑ A ∈ range 13, ZZ A * vv ‖x x_1 - pt (X A)‖) = EN + ∑ x_1, ∑ j < x_1, vv ‖x x_1 - x j‖ - ∑ x_1, ∑ A ∈ range 13, ZZ A * vv ‖x x_1 - pt (X A)‖ -/ ring
section
variable {E:Type} [NormedAddCommGroup E] [MeasureSpace E] [BorelSpace E] [IsFiniteMeasureOnCompacts (volume:Measure E)] {K:Set E}
lemma dpar (k:IsCompact K) {F F':ℝ→ E→ℝ} (c:Continuous fun p:ℝ×E=>F p.1 p.2) (c':Continuous fun p:ℝ×E=>F' p.1 p.2) (d:∀r p,HasDerivAt (F · p) (F' r p) r) (r) :
    HasDerivAt (fun r=>∫p in K,F r p) (∫p in K,F' r p) r := by
  obtain ⟨b,hb⟩:=((isCompact_closedBall r 1).prod k).exists_bound_of_continuousOn c'.continuousOn
  --> b : ℝ;  hb : ∀ x ∈ Metric.closedBall r 1 ×ˢ K, ‖F' x.1 x.2‖ ≤ b
  have a (r):IntegrableOn (F r) K:=(c.comp (.prodMk_right r)).continuousOn.integrableOn_compact k
  exact (hasDerivAt_integral_of_dominated_loc_of_deriv_le (F':=F') (bound:=fun _=>b) (Metric.closedBall_mem_nhds r one_pos) (.of_forall fun r=>(a r).1) (a r)
    (c'.comp (.prodMk_right r)).aestronglyMeasurable ((ae_restrict_mem k.measurableSet).mono fun p m x n=>hb (x,p) ⟨n,m⟩) (continuousOn_const.integrableOn_compact k) (.of_forall fun p x _=>d x p)).2
lemma kadd (k:IsCompact K) {f g:E→ℝ} (a:Continuous f) (b:Continuous g) : ∫x in K,(f x+g x)=(∫x in K,f x)+∫x in K,g x :=
  integral_add (a.continuousOn.integrableOn_compact k) (b.continuousOn.integrableOn_compact k)
lemma kvar (k:IsCompact K) {w f:E→ℝ} (a:Continuous w) (b:Continuous f) (c:ℝ) : ∫x in K,w x*(f x-c)^2=(∫x in K,w x*f x^2)-2*c*(∫x in K,w x*f x)+c^2*∫x in K,w x := by
  simp only [show ∀x,w x*(f x-c)^2=w x*f x^2+(-2*c)*(w x*f x)+c^2*w x from fun x=>by ring]
  --> ⊢ ∫ (x : E) in K, w x * f x ^ 2 + -2 * c * (w x * f x) + c ^ 2 * w x = …
  rw [kadd k,kadd k,integral_const_mul,integral_const_mul]; /-> ⊢ ((∫ (x : E) in K, w x * f x ^ 2) + -2 * c * ∫ (a : E) in K, w a * f a) + c ^ 2 * ∫ (a : E) in K, w a = … -/ ring
  --> ⊢ Continuous fun x => w x * f x ^ 2
  all_goals fun_prop
end
lemma ftc {a b:ℝ} (l:a≤ b) {F F' g:ℝ→ℝ} (d:∀x,HasDerivAt F (F' x) x) (c:Continuous g) (h:∀x,a< x→ x< b→ F' x≤ g x) : F b-F a≤∫x in a..b,g x :=
  intervalIntegral.sub_le_integral_of_hasDeriv_right_of_le l (fun x _=>(d x).continuousAt.continuousWithinAt) (fun x _=>(d x).hasDerivWithinAt) c.integrableOn_Icc fun x m=>h x m.1 m.2
lemma dcon {F F':ℝ→ℝ} (d:∀x,HasDerivAt F (F' x) x) : Continuous F := continuous_iff_continuousAt.2 fun x=>(d x).continuousAt
lemma icc {a b:ℝ} (l:a≤ b) (f:ℝ→ℝ) : ∫x in a..b,f x=∫x in Set.Icc a b,f x := by rw [intervalIntegral.integral_of_le l,integral_Icc_eq_integral_Ioc]
lemma dsq {f:ℝ→ℝ} {a x} (d:HasDerivAt f a x) : HasDerivAt (fun x=>f x^2) (2*f x*a) x := (d.fun_pow 2).congr_deriv (by simp)
lemma pp : -π<π := by linarith [pi_pos]
def Ci := Set.Icc (-π) π
lemma cCi : IsCompact Ci := isCompact_Icc
lemma vCi (c:ℝ) : ∫_ in Ci,c=2*π*c := by rw [Ci,←icc pp.le,intervalIntegral.integral_const,smul_eq_mul]; /-> ⊢ (π - -π) * c = 2 * π * c -/ ring
lemma wirt {f g:ℝ→ℝ} (d:∀x,HasDerivAt f (g x) x) (c:Continuous g) (p:f π=f (-π)) (z:∫x in Ci,f x=0) : ∫x in Ci,f x^2≤∫x in Ci,g x^2 := by
  have P {f:ℝ→ℝ} (c:Continuous f) := hasSum_sq_fourierCoeffOn (f:=fun x=>(f x:ℂ)) pp
    ((memLp_two_iff_integrable_sq_norm (Continuous.aestronglyMeasurable (by fun_prop))).2 (Continuous.integrableOn_Ioc (by fun_prop)))
  --> P : ∀ {f : ℝ → ℝ}, Continuous f → HasSum (fun i => ‖fourierCoeffOn pp (fun x => ↑(f x)) i‖ ^ 2) ((π - -π)⁻¹ • ∫ (x : ℝ) in -π..π, ‖↑(f x)‖ ^ 2)
  simp only [Ci,←icc pp.le] at *
  --> z : ∫ (x : ℝ) in -π..π, f x = 0  ⊢ ∫ (x : ℝ) in -π..π, f x ^ 2 ≤ ∫ (x : ℝ) in -π..π, g x ^ 2
  have:=hasSum_le (fun n=>?_) (P (dcon d)) (P c)
  --> this : (π - -π)⁻¹ • ∫ (x : ℝ) in -π..π, ‖↑(f x)‖ ^ 2 ≤ (π - -π)⁻¹ • ∫ (x : ℝ) in -π..π, ‖↑(g x)‖ ^ 2
  · simp only [Complex.norm_real,norm_eq_abs,sq_abs,smul_eq_mul] at this
    --> this : (π - -π)⁻¹ * ∫ (x : ℝ) in -π..π, f x ^ 2 ≤ (π - -π)⁻¹ * ∫ (x : ℝ) in -π..π, g x ^ 2
    exact le_of_mul_le_mul_left this (inv_pos.2 (sub_pos.2 pp))
  --> n : ℤ  ⊢ ‖fourierCoeffOn pp (fun x => ↑(f x)) n‖ ^ 2 ≤ ‖fourierCoeffOn pp (fun x => ↑(g x)) n‖ ^ 2
  by_cases h:n=0
  --> h : n = 0
  · simp [h,fourierCoeffOn_eq_integral,intervalIntegral.integral_ofReal,z]
  --> h : ¬n = 0
  rw [fourierCoeffOn_of_hasDerivAt pp h (fun x _=>(d x).ofReal_comp) (Continuous.intervalIntegrable (by fun_prop) _ _)]
  --> ⊢ ‖1 / (-2 * ↑π * Complex.I * ↑n) * ((fourier (-n)) ↑(-π) * (↑(f π) - ↑(f (-π))) - (↑π - ↑(-π)) * …)‖ ^ 2 ≤ ‖fourierCoeffOn pp (fun x => ↑(g x)) n‖ ^ 2
  gcongr 1
  --> ⊢ ‖1 / (-2 * ↑π * Complex.I * ↑n) * ((fourier (-n)) ↑(-π) * (↑(f π) - ↑(f (-π))) - (↑π - ↑(-π)) * fourierCoeffOn pp (fun x => ↑(g x)) n)‖ ≤ ‖fourierCoeffOn pp (fun x => ↑(g x)) n‖
  have:(1:ℝ)≤|(n:ℝ)| := by exact_mod_cast Int.one_le_abs h
  simp [p,←two_mul,abs_of_pos pi_pos]
  --> ⊢ |↑n|⁻¹ * (π⁻¹ * 2⁻¹) * (2 * π * …) ≤ ‖fourierCoeffOn pp (fun x => ↑(g x)) n‖
  field_simp
  --> ⊢ ‖fourierCoeffOn pp (fun x => ↑(g x)) n‖ ≤ |↑n| * ‖fourierCoeffOn pp (fun x => ↑(g x)) n‖
  exact le_mul_of_one_le_right (norm_nonneg _) this |>.trans_eq (by ring)
lemma leg {g u:ℝ→ℝ} (d:∀x,HasDerivAt g (u x) x) (c:Continuous u) (z:g (π/2)=0) : 0≤∫x in 0..π,sin x*(u x^2-2*g x^2) := …  -- left out, as it's proved elsewhere
@[fun_prop] lemma cpar {F:ℝ→ℝ→ℝ} (c:Continuous F.uncurry) : Continuous fun t=>∫p in Ci,F t p := continuous_parametric_integral_of_continuous c cCi
def KK := Set.Icc 0 π ×ˢ Ci
lemma cKK : IsCompact KK := isCompact_Icc.prod cCi
def Av (F:ℝ×ℝ→ℝ) := ∫p in KK,sin p.1*F p
lemma AvE {F} (c:Continuous F) : Av F=∫t in 0..π,sin t*∫p in Ci,F (t,p) := by
  rw [icc pi_pos.le]
  --> ⊢ Av F = ∫ (x : ℝ) in Set.Icc 0 π, sin x * ∫ (p : ℝ) in Ci, F (x, p)
  refine (setIntegral_prod _ ((by fun_prop:Continuous fun p:ℝ×ℝ=>sin p.1*F p).continuousOn.integrableOn_compact cKK)).trans ?_
  --> ⊢ ∫ (x : ℝ) in Set.Icc 0 π, ∫ (y : ℝ) in Ci, sin (x, y).1 * F (x, y) ∂volume ∂volume = …
  simp only [integral_const_mul]
lemma poin {F U W:ℝ×ℝ→ℝ} (cF:Continuous F) (cU:Continuous U) (cW:Continuous W) (d:∀t p,HasDerivAt (fun t=>F (t,p)) (U (t,p)) t)
    (e:∀t p,HasDerivAt (fun p=>F (t,p)) (sin t*W (t,p)) p) (per:∀t,F (t,π)=F (t,-π)) : ∃c,2*Av (fun p=>(F p-c)^2)≤ Av (fun p=>U p^2)+Av (fun p=>W p^2) := by
  obtain ⟨m,hm⟩:∃m:ℝ→ℝ,m=fun t=>(∫p in Ci,F (t,p))/(2*π):=⟨_,rfl⟩
  obtain ⟨u,hu⟩:∃m:ℝ→ℝ,m=fun t=>(∫p in Ci,U (t,p))/(2*π):=⟨_,rfl⟩
  have dm (t):HasDerivAt m (u t) t := by rw [hm,hu]; /-> ⊢ HasDerivAt (fun t => (∫ (p : ℝ) in Ci, F (t, p)) / (2 * π)) ((fun t => (∫ (p : ℝ) in Ci, U (t, p)) / (2 * π)) t) t -/ exact (dpar cCi (F:=fun t p=>F (t,p)) (F':=fun t p=>U (t,p)) cF cU d t).div_const _
  have cm:=dcon dm
  --> cm : Continuous m
  have cu:Continuous u := by rw [hu]; /-> ⊢ Continuous fun t => (∫ (p : ℝ) in Ci, U (t, p)) / (2 * π) -/ fun_prop
  have em (t):∫p in Ci,F (t,p)=2*π*m t := by rw [hm]; /-> ⊢ ∫ (p : ℝ) in Ci, F (t, p) = 2 * π * (fun t => (∫ (p : ℝ) in Ci, F (t, p)) / (2 * π)) t -/ field_simp
  have eu (t):∫p in Ci,U (t,p)=2*π*u t := by rw [hu]; /-> ⊢ ∫ (p : ℝ) in Ci, U (t, p) = 2 * π * (fun t => (∫ (p : ℝ) in Ci, U (t, p)) / (2 * π)) t -/ field_simp
  have va {F:ℝ×ℝ→ℝ} (c:Continuous F) (t a):=kvar cCi (w:=fun _=>1) (f:=fun p=>F (t,p)) (by fun_prop) (by fun_prop) a
  --> va : ∀ {F : ℝ × ℝ → ℝ}, Continuous F → ∀ (t a : ℝ), ∫ (x : ℝ) in Ci, 1 * (F (t, x) - a) ^ 2 = ((∫ (x : ℝ) in Ci, 1 * F (t, x) ^ 2) - 2 * a * ∫ (x : ℝ) in Ci, 1 * F (t, x)) + a ^ 2 * ∫ (x : ℝ) in Ci, 1
  simp only [one_mul,vCi] at va
  --> va : ∀ {F : ℝ × ℝ → ℝ}, Continuous F → ∀ (t a : ℝ), ∫ (x : ℝ) in Ci, (F (t, x) - a) ^ 2 = ((∫ (x : ℝ) in Ci, F (t, x) ^ 2) - 2 * a * ∫ (x : ℝ) in Ci, F (t, x)) + a ^ 2 * (2 * π * 1)
  let H:=fun t=>∫p in Ci,(F (t,p)-m t)^2
  have w (t):H t≤ sin t^2*∫p in Ci,W (t,p)^2 := by
    have:=wirt (fun p=>(e t p).sub_const (m t)) (by fun_prop) (by rw [per]) (by
      --> ⊢ ∫ (x : ℝ) in Ci, F (t, x) - m t = 0
      simp only [sub_eq_add_neg]; rw [kadd cCi (by fun_prop) (by fun_prop),em,vCi]; /-> ⊢ 2 * π * m t + 2 * π * -m t = 0 -/ ring)
    --> this : ∫ (x : ℝ) in Ci, (F (t, x) - m t) ^ 2 ≤ ∫ (x : ℝ) in Ci, (sin t * W (t, x)) ^ 2
    simpa only [mul_pow,integral_const_mul] using this
  have dH (t):HasDerivAt H _ t:=dpar cCi (by fun_prop) (by fun_prop) (fun t p=>dsq ((d t p).fun_sub (dm t))) t
  --> dH : ∀ (t : ℝ), HasDerivAt H (∫ (p : ℝ) in Ci, 2 * (F (t, p) - m t) * (U (t, p) - u t)) t
  have l:=leg (fun t=>(dm t).sub_const (m (π/2))) cu (sub_self _)
  --> l : 0 ≤ ∫ (x : ℝ) in 0..π, sin x * (u x ^ 2 - 2 * (m x - m (π / 2)) ^ 2)
  use m (π/2)
  --> ⊢ (2 * Av fun p => (F p - m (π / 2)) ^ 2) ≤ (Av fun p => U p ^ 2) + Av fun p => W p ^ 2
  generalize m (π/2)=c at *
  --> c : ℝ;  l : 0 ≤ ∫ (x : ℝ) in 0..π, sin x * (u x ^ 2 - 2 * (m x - c) ^ 2)
  --> ⊢ (2 * Av fun p => (F p - c) ^ 2) ≤ (Av fun p => U p ^ 2) + Av fun p => W p ^ 2
  have k:=ftc pi_pos.le (fun t=>(hasDerivAt_cos t).fun_mul (dH t)) (g:=fun t=>sin t*(∫p in Ci,U (t,p)^2)+sin t*(∫p in Ci,W (t,p)^2)-2*(sin t*∫p in Ci,(F (t,p)-c)^2)-(2*π)*(sin t*(u t^2-2*(m t-c)^2))) (by fun_prop) (fun t a b=>by
    --> t : ℝ;  a : 0 < t;  b : t < π
    --> ⊢ -sin t * H t + cos t * ∫ (p : ℝ) in Ci, 2 * (F (t, p) - m t) * (U (t, p) - u t) ≤ ((sin t * ∫ (p : ℝ) in Ci, U (t, p) ^ 2) + sin t * ∫ (p : ℝ) in Ci, W (t, p) ^ 2) - 2 * (sin t * ∫ (p : ℝ) in Ci, (F (t, p) - c) ^ 2) - 2 * π * (sin t * (u t ^ 2 - 2 * (m t - c) ^ 2))
    have s:=sin_pos_of_pos_of_lt_pi a b
    --> s : 0 < sin t
    have q:0≤∫p in Ci,(sin t^2*(U (t,p)-u t)^2+cos t^2*(F (t,p)-m t)^2+(-sin t*cos t)*(2*(F (t,p)-m t)*(U (t,p)-u t))) :=
      integral_nonneg fun p=>(sq_nonneg (sin t*(U (t,p)-u t)-cos t*(F (t,p)-m t))).trans_eq (by ring)
    rw [kadd cCi (by fun_prop) (by fun_prop),kadd cCi (by fun_prop) (by fun_prop)] at q
    --> q : 0 ≤ ((∫ (x : ℝ) in Ci, sin t ^ 2 * (U (t, x) - u t) ^ 2) + ∫ (x : ℝ) in Ci, cos t ^ 2 * (F (t, x) - m t) ^ 2) + ∫ (x : ℝ) in Ci, -sin t * cos t * (2 * (F (t, x) - m t) * (U (t, x) - u t))
    have w:=w t
    --> w : H t ≤ sin t ^ 2 * ∫ (p : ℝ) in Ci, W (t, p) ^ 2
    simp only [integral_const_mul,H,va cF,va cU,em,eu,cos_sq'] at q w ⊢
    --> q : 0 ≤ sin t ^ 2 * ((∫ (x : ℝ) in Ci, U (t, x) ^ 2) - 2 * u t * (2 * π * u t) + u t ^ 2 * (2 * π * 1)) + (1 - sin t ^ 2) * ((∫ (x : ℝ) in Ci, F (t, x) ^ 2) - 2 * m t * (2 * π * m t) + m t ^ 2 * (2 * π * 1)) + -sin t * cos t * ∫ (a : ℝ) in Ci, 2 * (F (t, a) - m t) * (U (t, a) - u t)
    --> w : (∫ (x : ℝ) in Ci, F (t, x) ^ 2) - 2 * m t * (2 * π * m t) + m t ^ 2 * (2 * π * 1) ≤ …
    --> ⊢ -sin t * ((∫ (x : ℝ) in Ci, F (t, x) ^ 2) - 2 * m t * (2 * π * m t) + m t ^ 2 * (2 * π * 1)) + … ≤ … - 2 * (sin t * ((∫ (x : ℝ) in Ci, F (t, x) ^ 2) - 2 * c * (2 * π * m t) + c ^ 2 * (2 * π * 1))) - …
    apply le_of_mul_le_mul_left _ s
    --> ⊢ sin t * (… + …) ≤ sin t * (… - …)
    linarith)
  --> k : cos π * H π - cos 0 * H 0 ≤ ∫ (x : ℝ) in 0..π, ((sin x * ∫ (p : ℝ) in Ci, U (x, p) ^ 2) + sin x * ∫ (p : ℝ) in Ci, W (x, p) ^ 2) - 2 * (sin x * ∫ (p : ℝ) in Ci, (F (x, p) - c) ^ 2) - 2 * π * (sin x * (u x ^ 2 - 2 * (m x - c) ^ 2))
  rw [intervalIntegral.integral_sub,intervalIntegral.integral_sub,intervalIntegral.integral_add,intervalIntegral.integral_const_mul,intervalIntegral.integral_const_mul] at k
  --> k : cos π * H π - cos 0 * H 0 ≤ (((∫ (x : ℝ) in 0..π, sin x * ∫ (p : ℝ) in Ci, U (x, p) ^ 2) + ∫ (x : ℝ) in 0..π, …) - 2 * ∫ (x : ℝ) in 0..π, sin x * ∫ (p : ℝ) in Ci, (F (x, p) - c) ^ 2) - 2 * π * ∫ (x : ℝ) in 0..π, sin x * (u x ^ 2 - 2 * (m x - c) ^ 2)
  · have l2:=mul_le_mul_of_nonneg_left l pi_pos.le
    --> l2 : π * 0 ≤ π * ∫ (x : ℝ) in 0..π, sin x * (u x ^ 2 - 2 * (m x - c) ^ 2)
    rw [AvE (by fun_prop),AvE (by fun_prop),AvE (by fun_prop)]
    --> ⊢ 2 * ∫ (t : ℝ) in 0..π, sin t * ∫ (p : ℝ) in Ci, (F (t, p) - c) ^ 2 ≤ (∫ (t : ℝ) in 0..π, sin t * ∫ (p : ℝ) in Ci, U (t, p) ^ 2) + ∫ (t : ℝ) in 0..π, sin t * ∫ (p : ℝ) in Ci, W (t, p) ^ 2
    have a:=w 0; have b:=w π
    --> a : H 0 ≤ sin 0 ^ 2 * ∫ (p : ℝ) in Ci, W (0, p) ^ 2
    --> b : H π ≤ sin π ^ 2 * ∫ (p : ℝ) in Ci, W (π, p) ^ 2
    simp only [sin_zero,sin_pi,cos_zero,cos_pi] at a b k; /-> a : H 0 ≤ 0 ^ 2 * ∫ (p : ℝ) in Ci, W (0, p) ^ 2;  b : H π ≤ 0 ^ 2 * ∫ (p : ℝ) in Ci, W (π, p) ^ 2;  k : -1 * H π - 1 * H 0 ≤ … -/ linarith
  --> k : cos π * H π - cos 0 * H 0 ≤ ((∫ (x : ℝ) in 0..π, … + …) - ∫ (x : ℝ) in 0..π, …) - ∫ (x : ℝ) in 0..π, …
  --> ⊢ IntervalIntegrable (fun x => sin x * ∫ (p : ℝ) in Ci, U (x, p) ^ 2) volume 0 π
  all_goals exact Continuous.intervalIntegrable (by fun_prop) _ _
def v3 (a b c:ℝ) : Space := a•EuclideanSpace.single 0 1+b•EuclideanSpace.single 1 1+c•EuclideanSpace.single 2 1
def om (p:ℝ×ℝ) := v3 (cos p.1) (sin p.1*cos p.2) (sin p.1*sin p.2)
@[fun_prop] lemma com : Continuous om := by unfold om v3; fun_prop
lemma nom {r:ℝ} (h:0< r) (p) : ‖r•om p‖=r := by
  rw [←sq_eq_sq₀ (norm_nonneg _) h.le,ns]; simp [om,v3,mul_pow,cos_sq']; /-> ⊢ r ^ 2 * (1 - sin p.1 ^ 2) + r ^ 2 * (sin p.1 ^ 2 * (1 - sin p.2 ^ 2)) + r ^ 2 * (sin p.1 ^ 2 * sin p.2 ^ 2) = r ^ 2 -/ ring
lemma pol (F:ℝ×ℝ→ ENNReal) (m:Measurable F) : ∫⁻p,F p=∫⁻r in Set.Ioi 0,∫⁻t in Ci,ENNReal.ofReal r*F (r*cos t,r*sin t) := by
  rw [←lintegral_comp_polarCoord_symm]
  --> ⊢ ∫⁻ (p : ℝ × ℝ) in polarCoord.target, ENNReal.ofReal p.1 • F (↑polarCoord.symm p) = …
  simp only [polarCoord_target,polarCoord_symm_apply,smul_eq_mul]
  --> ⊢ ∫⁻ (p : ℝ × ℝ) in Set.Ioi 0 ×ˢ Set.Ioo (-π) π, ENNReal.ofReal p.1 * F (p.1 * cos p.2, p.1 * sin p.2) = …
  rw [Measure.volume_eq_prod,←Measure.prod_restrict,lintegral_prod _ (by fun_prop),Measure.restrict_congr_set Ioo_ae_eq_Icc]; /-> ⊢ ∫⁻ (x : ℝ) in Set.Ioi 0, ∫⁻ (y : ℝ) in Set.Icc (-π) π, ENNReal.ofReal (x, y).1 * F ((x, y).1 * cos (x, y).2, (x, y).1 * sin (x, y).2) = … -/ rfl
lemma sphL (F:Space→ ENNReal) (m:Measurable F) : ∫⁻x,F x=∫⁻r in Set.Ioi (0:ℝ),∫⁻p in KK,ENNReal.ofReal (r^2*sin p.1)*F (r•om p) := by
  have a:MeasurePreserving (fun p:ℝ×ℝ×ℝ=>v3 p.1 p.2.1 p.2.2) (volume.prod volume) volume := by
    convert (PiLp.volume_preserving_toLp (Fin 3)).comp ((volume_preserving_piFinSuccAbove (fun _:Fin 3=>ℝ) 0).symm.comp ((MeasurePreserving.id volume).prod (volume_preserving_finTwoArrow ℝ).symm)) using 1
    --> ⊢ measureSpaceOfInnerProductSpace.toMeasurableSpace = WithLp.measurableSpace 2 (Fin 3 → ℝ)
    all_goals first | rfl | (funext p; ext i; fin_cases i <;> simp [v3] <;> rfl)
  let g:=fun q:ℝ×ℝ=>∫⁻t in Ci,ENNReal.ofReal q.2*F (v3 q.1 (q.2*cos t) (q.2*sin t))
  have mg:Measurable g:=Measurable.lintegral_prod_right (by unfold v3 Function.uncurry; /-> ⊢ Measurable fun a => (fun q t => ENNReal.ofReal q.2 * F (q.1 • EuclideanSpace.single 0 1 + (q.2 * cos t) • EuclideanSpace.single 1 1 + (q.2 * sin t) • EuclideanSpace.single 2 1)) a.1 a.2 -/ fun_prop)
  have z (a b) (h:b≤0):g (a,b)=0 := by simp [g,ENNReal.ofReal_of_nonpos h]
  have b:∫⁻x,F x=∫⁻q,g q := by
    rw [←a.lintegral_comp m,lintegral_prod _ (by unfold v3; /-> ⊢ AEMeasurable (fun a => F (a.1 • EuclideanSpace.single 0 1 + a.2.1 • EuclideanSpace.single 1 1 + a.2.2 • EuclideanSpace.single 2 1)) (volume.prod volume) -/ fun_prop)]
    --> ⊢ ∫⁻ (x : ℝ) (y : ℝ × ℝ), F (v3 (x, y).1 (x, y).2.1 (x, y).2.2) = ∫⁻ (q : ℝ × ℝ), g q
    refine Eq.trans (lintegral_congr fun x=>?_) (lintegral_prod _ mg.aemeasurable).symm
    --> x : ℝ  ⊢ ∫⁻ (y : ℝ × ℝ), F (v3 (x, y).1 (x, y).2.1 (x, y).2.2) = ∫⁻ (y : ℝ), g (x, y) ∂volume
    rw [pol _ (by unfold v3; /-> ⊢ Measurable fun y => F ((x, y).1 • EuclideanSpace.single 0 1 + (x, y).2.1 • EuclideanSpace.single 1 1 + (x, y).2.2 • EuclideanSpace.single 2 1) -/ fun_prop)]
    --> ⊢ ∫⁻ (r : ℝ) in Set.Ioi 0, ∫⁻ (t : ℝ) in Ci, ENNReal.ofReal r * F (v3 (x, r * cos t, r * sin t).1 (x, r * cos t, r * sin t).2.1 (x, r * cos t, r * sin t).2.2) = ∫⁻ (y : ℝ), g (x, y) ∂volume
    exact setLIntegral_eq_of_support_subset (f:=fun y=>g (x,y)) fun y h=>not_le.1 fun k=>h (z _ _ k)
  rw [b,pol g mg]
  --> ⊢ ∫⁻ (r : ℝ) in Set.Ioi 0, ∫⁻ (t : ℝ) in Ci, ENNReal.ofReal r * g (r * cos t, r * sin t) = …
  refine setLIntegral_congr_fun measurableSet_Ioi fun r (h:0< r)=>?_
  --> r : ℝ;  h : 0 < r
  --> ⊢ ∫⁻ (t : ℝ) in Ci, ENNReal.ofReal r * g (r * cos t, r * sin t) = ∫⁻ (p : ℝ × ℝ) in KK, ENNReal.ofReal (r ^ 2 * sin p.1) * F (r • om p)
  rw [KK,Measure.volume_eq_prod,←Measure.prod_restrict,lintegral_prod _ (by fun_prop)]
  --> ⊢ … = ∫⁻ (x : ℝ) in Set.Icc 0 π, ∫⁻ (y : ℝ) in Ci, ENNReal.ofReal (r ^ 2 * sin (x, y).1) * F (r • om (x, y))
  conv_lhs => rw [Ci,←Set.Ico_union_Icc_eq_Icc (neg_nonpos.2 pi_pos.le) pi_pos.le]
  --> ⊢ ∫⁻ (t : ℝ) in Set.Ico (-π) 0 ∪ Set.Icc 0 π, … = …
  rw [lintegral_union measurableSet_Icc (by grind),setLIntegral_eq_zero measurableSet_Ico,zero_add]
  --> ⊢ ∫⁻ (a : ℝ) in Set.Icc 0 π, ENNReal.ofReal r * g (r * cos a, r * sin a) = …
  · refine lintegral_congr fun t=>?_
    --> t : ℝ
    --> ⊢ ENNReal.ofReal r * g (r * cos t, r * sin t) = ∫⁻ (y : ℝ) in Ci, ENNReal.ofReal (r ^ 2 * sin (t, y).1) * F (r • om (t, y))
    rw [←lintegral_const_mul' _ _ ENNReal.ofReal_ne_top]
    --> ⊢ ∫⁻ (a : ℝ) in Ci, ENNReal.ofReal r * (ENNReal.ofReal (r * cos t, r * sin t).2 * F (v3 (r * cos t, r * sin t).1 ((r * cos t, r * sin t).2 * cos a) ((r * cos t, r * sin t).2 * sin a))) = …
    refine lintegral_congr fun p=>?_
    --> p : ℝ
    --> ⊢ ENNReal.ofReal r * (… * F (v3 (r * cos t, r * sin t).1 ((r * cos t, r * sin t).2 * cos p) ((r * cos t, r * sin t).2 * sin p))) = ENNReal.ofReal (r ^ 2 * sin (t, p).1) * F (r • om (t, p))
    rw [←mul_assoc,←ENNReal.ofReal_mul h.le]
    --> ⊢ ENNReal.ofReal (r * (r * cos t, r * sin t).2) * … = …
    simp only [om,v3,smul_add,smul_smul,mul_assoc,sq]
  --> ⊢ Set.EqOn (fun a => ENNReal.ofReal r * g (r * cos a, r * sin a)) 0 (Set.Ico (-π) 0)
  · intro t k
    --> t : ℝ;  k : t ∈ Set.Ico (-π) 0  ⊢ (fun a => ENNReal.ofReal r * g (r * cos a, r * sin a)) t = 0 t
    simp [z _ _ (mul_nonpos_of_nonneg_of_nonpos h.le (sin_nonpos_of_nonpos_of_neg_pi_le k.2.le k.1))]
lemma sph {F:Space→ℝ} (I:Integrable F) {g:ℝ→ℝ} (e:∀r,0< r→ Av (fun p=>r^2*F (r•om p))=g r) : IntegrableOn g (Set.Ioi 0) ∧ ∫x,F x=∫r in Set.Ioi 0,g r := by
  let μ:Measure (ℝ×ℝ×ℝ):=(volume.restrict (Set.Ioi 0)).prod (volume.restrict KK)
  have m:Measurable fun q:ℝ×ℝ×ℝ=>q.1•om q.2 := by fun_prop
  have n:Measurable fun q:ℝ×ℝ×ℝ=>(q.1^2*sin q.2.1).toNNReal := by fun_prop
  have E:(volume:Measure Space)=(μ.withDensity fun q=>(q.1^2*sin q.2.1).toNNReal).map fun q=>q.1•om q.2 := by
    refine Measure.ext_of_lintegral _ fun F h=>?_
    --> I : Integrable F✝ volume;  e : ∀ (r : ℝ), 0 < r → (Av fun p => r ^ 2 * F✝ (r • om p)) = g r
    --> F : Space → ENNReal;  h : Measurable F  ⊢ ∫⁻ (a : Space), F a = ∫⁻ (a : Space), F a ∂…
    rw [sphL F h,lintegral_map h m,lintegral_withDensity_eq_lintegral_mul _ (by fun_prop) (by fun_prop),lintegral_prod _ (by fun_prop)]; /-> ⊢ ∫⁻ (r : ℝ) in Set.Ioi 0, ∫⁻ (p : ℝ × ℝ) in KK, ENNReal.ofReal (r ^ 2 * sin p.1) * F (r • om p) = ∫⁻ (x : ℝ) in Set.Ioi 0, ∫⁻ (y : ℝ × ℝ) in KK, ((fun q => ↑(q.1 ^ 2 * sin q.2.1).toNNReal) * fun a => F (a.1 • om a.2)) (x, y) ∂volume -/ rfl
  rw [E] at I ⊢
  --> I : Integrable F (Measure.map (fun q => q.1 • om q.2) (μ.withDensity fun q => ↑(q.1 ^ 2 * sin q.2.1).toNNReal))
  --> ⊢ IntegrableOn g (Set.Ioi 0) volume ∧ ∫ (x : Space), F x ∂Measure.map (fun q => q.1 • om q.2) (μ.withDensity fun q => ↑(q.1 ^ 2 * sin q.2.1).toNNReal) = ∫ (r : ℝ) in Set.Ioi 0, g r
  have J:=(integrable_withDensity_iff_integrable_smul n).1 (I.comp_measurable m)
  --> J : Integrable (fun x => (x.1 ^ 2 * sin x.2.1).toNNReal • (F ∘ fun q => q.1 • om q.2) x) μ
  have k:Set.EqOn (fun r:ℝ=>∫p in KK,(r^2*sin p.1).toNNReal•F (r•om p)) g (Set.Ioi 0) := fun r h=>by
    --> r : ℝ;  h : r ∈ Set.Ioi 0
    --> ⊢ (fun r => ∫ (p : ℝ × ℝ) in KK, (r ^ 2 * sin p.1).toNNReal • F (r • om p)) r = g r
    rw [←e r h]
    --> ⊢ (fun r => ∫ (p : ℝ × ℝ) in KK, (r ^ 2 * sin p.1).toNNReal • F (r • om p)) r = Av fun p => r ^ 2 * F (r • om p)
    refine setIntegral_congr_fun cKK.measurableSet fun p k=>?_
    --> p : ℝ × ℝ;  k : p ∈ KK
    --> ⊢ (r ^ 2 * sin p.1).toNNReal • F (r • om p) = sin p.1 * (fun p => r ^ 2 * F (r • om p)) p
    have:=sin_nonneg_of_mem_Icc k.1
    --> this : 0 ≤ sin p.1
    simp only [NNReal.smul_def,smul_eq_mul]; rw [coe_toNNReal _ (by positivity)]; /-> ⊢ r ^ 2 * sin p.1 * F (r • om p) = sin p.1 * (r ^ 2 * F (r • om p)) -/ ring
  refine ⟨IntegrableOn.congr_fun J.integral_prod_left k measurableSet_Ioi,?_⟩
  --> ⊢ ∫ (x : Space), F x ∂Measure.map (fun q => q.1 • om q.2) (μ.withDensity fun q => ↑(q.1 ^ 2 * sin q.2.1).toNNReal) = ∫ (r : ℝ) in Set.Ioi 0, g r
  rw [integral_map m.aemeasurable I.1,integral_withDensity_eq_integral_smul n]
  --> ⊢ ∫ (x : ℝ × ℝ × ℝ), (x.1 ^ 2 * sin x.2.1).toNNReal • F (x.1 • om x.2) ∂μ = ∫ (r : ℝ) in Set.Ioi 0, g r
  exact (integral_prod _ J).trans (setIntegral_congr_fun measurableSet_Ioi k)
lemma sph2 {F:Space→ℝ} (I:Integrable F) (g:ℝ→ℝ) (e:∀r,0< r→ Av (fun p=>r^2*F (r•om p))=g r) : ∫x,F x=(∫r in 0..30,g r)+∫r in Set.Ioi 30,g r := by
  obtain ⟨a,b⟩:=sph I e
  --> a : IntegrableOn g (Set.Ioi 0) volume;  b : ∫ (x : Space), F x = ∫ (r : ℝ) in Set.Ioi 0, g r
  rw [b,intervalIntegral.integral_interval_add_Ioi a (a.mono_set (Set.Ioi_subset_Ioi (by norm_num)))]
lemma Avm (c F) : Av (fun p=>c*F p)=c*Av F := by simp only [Av,mul_left_comm _ c,integral_const_mul]
lemma Ava {F H} (a:Continuous F) (b:Continuous H) : Av (fun p=>F p+H p)=Av F+Av H := by simp only [Av,mul_add]; /-> ⊢ ∫ (p : ℝ × ℝ) in KK, sin p.1 * F p + sin p.1 * H p = (∫ (p : ℝ × ℝ) in KK, sin p.1 * F p) + ∫ (p : ℝ × ℝ) in KK, sin p.1 * H p -/ apply kadd cKK <;> fun_prop
lemma Avc (c) : Av (fun _=>c)=4*π*c := by rw [AvE continuous_const]; simp only [vCi]; rw [intervalIntegral.integral_mul_const,integral_sin,cos_zero,cos_pi]; /-> ⊢ (1 - -1) * (2 * π * c) = 4 * π * c -/ ring
lemma Avn {F} (h:∀p,0≤ F p) : 0≤ Av F := setIntegral_nonneg cKK.measurableSet fun p k=>mul_nonneg (sin_nonneg_of_mem_Icc k.1) (h p)
lemma Avv {F:ℝ×ℝ→ℝ} (h:Continuous F) (c) : Av (fun p=>(F p-c)^2)=Av (fun p=>F p^2)-2*c*Av F+c^2*(4*π) := by
  have:=Avc 1
  --> this : (Av fun x => 1) = 4 * π * 1
  simp only [Av,mul_one] at *; /-> this : ∫ (p : ℝ × ℝ) in KK, sin p.1 = 4 * π  ⊢ ∫ (p : ℝ × ℝ) in KK, sin p.1 * (F p - c) ^ 2 = ((∫ (p : ℝ × ℝ) in KK, sin p.1 * F p ^ 2) - 2 * c * ∫ (p : ℝ × ℝ) in KK, sin p.1 * F p) + c ^ 2 * (4 * π) -/ rw [kvar cKK (by fun_prop) h,this]
@[fun_prop] lemma cAv {F:ℝ→ℝ×ℝ→ℝ} (c:Continuous F.uncurry) : Continuous fun t=>Av (fun p=>F t p) :=
  continuous_parametric_integral_of_continuous (f:=fun t (p:ℝ×ℝ)=>sin p.1*F t p) ((by fun_prop:Continuous fun q:ℝ×ℝ×ℝ=>sin q.2.1).mul c) cKK
def gs (f:Space→ℝ) (x) := ∑k,fderiv ℝ f x (EuclideanSpace.single k 1)^2
lemma gsn (f x) : 0≤ gs f x := by unfold gs; positivity
lemma gsc {f} (d:ContDiff ℝ 1 f) : Continuous (gs f) := by have:=d.continuous_fderiv one_ne_zero; unfold gs; fun_prop
lemma poi2 {f} (d:ContDiff ℝ 1 f) (r:ℝ) : ∃c,2*Av (fun p=>(f (r•om p)-c)^2)+r^2*Av (fun p=>fderiv ℝ f (r•om p) (om p)^2)≤ r^2*Av (fun p=>gs f (r•om p)) := by
  have c:=d.continuous; have c':=d.continuous_fderiv one_ne_zero
  --> c : Continuous f;  c' : Continuous (fderiv ℝ f)
  have D {a b c:ℝ→ℝ} {u v w t} (h:HasDerivAt a u t) (k:HasDerivAt b v t) (l:HasDerivAt c w t) : HasDerivAt (fun t=>f (r•v3 (a t) (b t) (c t))) (fderiv ℝ f (r•v3 (a t) (b t) (c t)) (r•v3 u v w)) t :=
    (d.differentiable one_ne_zero _).hasFDerivAt.comp_hasDerivAt t ((((h.smul_const _).fun_add (k.smul_const _)).fun_add (l.smul_const _)).fun_const_smul r)
  obtain ⟨a,h⟩:=poin (F:=fun p=>f (r•om p)) (U:=fun p=>fderiv ℝ f (r•om p) (r•v3 (-sin p.1) (cos p.1*cos p.2) (cos p.1*sin p.2))) (W:=fun p=>fderiv ℝ f (r•om p) (r•v3 0 (-sin p.2) (cos p.2)))
    (by fun_prop) (by unfold v3; fun_prop) (by unfold v3; /-> ⊢ Continuous fun p => (fderiv ℝ f (r • om p)) (r • (0 • EuclideanSpace.single 0 1 + -sin p.2 • EuclideanSpace.single 1 1 + cos p.2 • EuclideanSpace.single 2 1)) -/ fun_prop)
    (fun t p=>D (hasDerivAt_cos t) ((hasDerivAt_sin t).mul_const (cos p)) ((hasDerivAt_sin t).mul_const (sin p)))
    (fun t p=>(D (hasDerivAt_const p (cos t)) ((hasDerivAt_cos p).const_mul (sin t)) ((hasDerivAt_sin p).const_mul (sin t))).congr_deriv (by simp only [om,v3,map_add,map_smul,smul_eq_mul]; ring)) (by simp [om])
  --> a : ℝ
  --> h : (2 * Av fun p => (f (r • om p) - a) ^ 2) ≤ (Av fun p => (fderiv ℝ f (r • om p)) (r • v3 (-sin p.1) (cos p.1 * cos p.2) (cos p.1 * sin p.2)) ^ 2) + Av fun p => (fderiv ℝ f (r • om p)) (r • v3 0 (-sin p.2) (cos p.2)) ^ 2
  refine ⟨a,(add_le_add h le_rfl).trans_eq ?_⟩
  --> ⊢ (((Av fun p => (fderiv ℝ f (r • om p)) (r • v3 (-sin p.1) (cos p.1 * cos p.2) (cos p.1 * sin p.2)) ^ 2) + Av fun p => (fderiv ℝ f (r • om p)) (r • v3 0 (-sin p.2) (cos p.2)) ^ 2) + …) = r ^ 2 * Av fun p => gs f (r • om p)
  rw [←Avm,←Avm,←Ava,←Ava]
  --> ⊢ (Av fun p => … + … + r ^ 2 * (fderiv ℝ f (r • om p)) (om p) ^ 2) = Av fun p => r ^ 2 * gs f (r • om p)
  · congr 1; ext p; unfold gs; generalize fderiv ℝ f (r•om p)=l
    --> p : ℝ × ℝ;  l : Space →L[ℝ] ℝ
    --> ⊢ l … ^ 2 + l (r • v3 0 (-sin p.2) (cos p.2)) ^ 2 + r ^ 2 * l (om p) ^ 2 = r ^ 2 * ∑ k, l (EuclideanSpace.single k 1) ^ 2
    simp only [om,v3,map_add,map_smul,smul_eq_mul,Fin.sum_univ_three]
    have a:=cos_sq' p.1; have b:=cos_sq' p.2
    --> h : (2 * Av fun p => (f (r • om p) - a✝) ^ 2) ≤ …;  a : cos p.1 ^ 2 = 1 - sin p.1 ^ 2
    --> b : cos p.2 ^ 2 = 1 - sin p.2 ^ 2  ⊢ (long)
    ring_nf; simp only [a,b]; ring
  --> ⊢ Continuous fun p => … + …
  all_goals ((try unfold v3); fun_prop)
lemma atom {θ w W a b:ℝ→ℝ} (cθ:Continuous θ) (cw:Continuous w) (ca:Continuous a) (cb:Continuous b) (θn:∀r,0≤θ r) (e:∀r,0< r→ w r=r^2*W r)
    (tl:∀r,30< r→0≤ w r) (ta:∀r,30< r→ a r=0) (tb:∀r,30< r→ b r=0)
    (HA:∀g u:ℝ→ℝ,(∀r,HasDerivAt g (u r) r)→ Continuous u→0≤(∫r in 0..30,(r^2*θ r/2*u r^2+w r*g r^2))+(∫r in 0..30,r^2*a r*g r)^2+(∫r in 0..30,r^2*b r*g r)^2)
    (HB:∀g u:ℝ→ℝ,(∀r,HasDerivAt g (u r) r)→ Continuous u→0≤∫r in 0..30,(r^2*θ r/2*u r^2+(w r+θ r)*g r^2))
    {f:Space→ℝ} (d:ContDiff ℝ 1 f) (s:HasCompactSupport f) (I:Integrable fun x=>θ ‖x‖/2*gs f x+W ‖x‖*f x^2) :
    0≤(∫x,(θ ‖x‖/2*gs f x+W ‖x‖*f x^2))+((∫x,a ‖x‖*f x)^2+(∫x,b ‖x‖*f x)^2)/(4*π) := by
  have c:=d.continuous; have c':=d.continuous_fderiv one_ne_zero; have cg:=gsc d
  --> c : Continuous f;  c' : Continuous (fderiv ℝ f);  cg : Continuous (gs f)
  have D (r:ℝ) (p):HasDerivAt (fun r:ℝ=>f (r•om p)) (fderiv ℝ f (r•om p) (om p)) r :=
    ((d.differentiable one_ne_zero _).hasFDerivAt.comp_hasDerivAt r ((hasDerivAt_id' r).smul_const (om p))).congr_deriv (by simp)
  obtain ⟨m,hm⟩:∃m:ℝ→ℝ,m=fun r=>Av (fun p=>f (r•om p))/(4*π):=⟨_,rfl⟩
  obtain ⟨u,hu⟩:∃m:ℝ→ℝ,m=fun r=>Av (fun p=>fderiv ℝ f (r•om p) (om p))/(4*π):=⟨_,rfl⟩
  have dm (t):HasDerivAt m (u t) t := by rw [hm,hu]; /-> ⊢ HasDerivAt (fun r => (Av fun p => f (r • om p)) / (4 * π)) ((fun r => (Av fun p => (fderiv ℝ f (r • om p)) (om p)) / (4 * π)) t) t -/ exact (dpar cKK (by fun_prop) (by fun_prop) (fun r p=>(D r p).const_mul (sin p.1)) t).div_const _
  have cm:=dcon dm
  --> cm : Continuous m
  have cu:Continuous u := by rw [hu]; /-> ⊢ Continuous fun r => (Av fun p => (fderiv ℝ f (r • om p)) (om p)) / (4 * π) -/ fun_prop
  have em (r):Av (fun p=>f (r•om p))=4*π*m r := by rw [hm]; /-> ⊢ (Av fun p => f (r • om p)) = 4 * π * (fun r => (Av fun p => f (r • om p)) / (4 * π)) r -/ field_simp
  have eu (r):Av (fun p=>fderiv ℝ f (r•om p) (om p))=4*π*u r := by rw [hu]; /-> ⊢ … = 4 * π * (fun r => (Av fun p => (fderiv ℝ f (r • om p)) (om p)) / (4 * π)) r -/ field_simp
  have l {a:ℝ→ℝ} (ca:Continuous a) (t:∀r,30< r→ a r=0):∫x,a ‖x‖*f x=4*π*∫r in 0..30,r^2*a r*m r := by
    rw [sph2 (F:=fun x=>a ‖x‖*f x) (Continuous.integrable_of_hasCompactSupport (by fun_prop) s.mul_left) (fun r=>4*π*(r^2*a r*m r)) (fun r h=>by simp only [nom h,Avm,em]; /-> r : ℝ;  h : 0 < r  ⊢ r ^ 2 * (a r * (4 * π * m r)) = 4 * π * (r ^ 2 * a r * m r) -/ ring),
      setIntegral_eq_zero_of_forall_eq_zero (t:=Set.Ioi 30) (fun r h=>by simp [t r h]),add_zero,intervalIntegral.integral_const_mul]
  let g:=fun r:ℝ=>r^2*θ r/2*Av (fun p=>gs f (r•om p))+w r*Av (fun p=>f (r•om p)^2)
  rw [l ca ta,l cb tb,sph2 I g (fun r h=>by
    --> r : ℝ;  h : 0 < r
    --> ⊢ (Av fun p => r ^ 2 * (θ ‖r • om p‖ / 2 * gs f (r • om p) + W ‖r • om p‖ * f (r • om p) ^ 2)) = g r
    simp only [g,nom h,e r h]; rw [←Avm,←Avm,←Ava (by fun_prop) (by fun_prop)]; congr 1; ext p; /-> p : ℝ × ℝ  ⊢ r ^ 2 * (θ r / 2 * gs f (r • om p) + W r * f (r • om p) ^ 2) = r ^ 2 * θ r / 2 * gs f (r • om p) + r ^ 2 * W r * f (r • om p) ^ 2 -/ ring)]
  --> ⊢ 0 ≤ ((∫ (r : ℝ) in 0..30, g r) + ∫ (r : ℝ) in Set.Ioi 30, g r) + ((4 * π * ∫ (r : ℝ) in 0..30, r ^ 2 * a r * m r) ^ 2 + (4 * π * ∫ (r : ℝ) in 0..30, r ^ 2 * b r * m r) ^ 2) / (4 * π)
  have t:0≤∫r in Set.Ioi 30,g r:=setIntegral_nonneg measurableSet_Ioi fun r h=>add_nonneg (mul_nonneg (by have:=θn r; positivity) (Avn fun _=>gsn _ _)) (mul_nonneg (tl r h) (Avn fun _=>sq_nonneg _))
  let B:=fun (r:ℝ) p=>r^2*θ r/2*(fderiv ℝ f (r•om p) (om p)-u r)^2+(w r+θ r)*(f (r•om p)-m r)^2
  have z:(0:ℝ)≤30 := by norm_num
  have hb:0≤∫r in 0..30,Av (B r) := by
    have:=Avn fun p=>HB _ _ (fun r=>(D r p).fun_sub (dm r)) (by fun_prop)
    --> this : 0 ≤ Av fun p => ∫ (r : ℝ) in 0..30, r ^ 2 * θ r / 2 * ((fderiv ℝ f (r • om p)) (om p) - u r) ^ 2 + (w r + θ r) * (f (r • om p) - m r) ^ 2
    simp only [Av,icc z] at this ⊢
    --> this : 0 ≤ ∫ (p : ℝ × ℝ) in KK, sin p.1 * ∫ (r : ℝ) in Set.Icc 0 30, …
    --> ⊢ 0 ≤ ∫ (r : ℝ) in Set.Icc 0 30, ∫ (p : ℝ × ℝ) in KK, sin p.1 * B r p
    rw [integral_integral_swap]; /-> ⊢ 0 ≤ ∫ (y : ℝ × ℝ) in KK, ∫ (x : ℝ) in Set.Icc 0 30, sin y.1 * B x y -/ simpa only [integral_const_mul] using this
    --> ⊢ Integrable (Function.uncurry fun r p => sin p.1 * B r p) ((volume.restrict (Set.Icc 0 30)).prod (volume.restrict KK))
    rw [Measure.prod_restrict]
    --> ⊢ Integrable (Function.uncurry fun r p => sin p.1 * B r p) ((volume.prod volume).restrict (Set.Icc 0 30 ×ˢ KK))
    exact ContinuousOn.integrableOn_compact (isCompact_Icc.prod cKK) (Continuous.continuousOn (by unfold Function.uncurry B; /-> ⊢ Continuous fun a => (fun r p => sin p.1 * (r ^ 2 * θ r / 2 * ((fderiv ℝ f (r • om p)) (om p) - u r) ^ 2 + (w r + θ r) * (f (r • om p) - m r) ^ 2)) a.1 a.2 -/ fun_prop))
  have k:∫r in 0..30,(Av (B r)+4*π*(r^2*θ r/2*u r^2+w r*m r^2))≤∫r in 0..30,g r := by
    refine intervalIntegral.integral_mono z (Continuous.intervalIntegrable (by unfold B; fun_prop) _ _) (Continuous.intervalIntegrable (by unfold g; fun_prop) _ _) fun r=>?_
    --> r : ℝ  ⊢ Av (B r) + 4 * π * (r ^ 2 * θ r / 2 * u r ^ 2 + w r * m r ^ 2) ≤ g r
    obtain ⟨x,h⟩:=poi2 d r
    --> x : ℝ
    --> h : ((2 * Av fun p => (f (r • om p) - x) ^ 2) + r ^ 2 * Av fun p => (fderiv ℝ f (r • om p)) (om p) ^ 2) ≤ r ^ 2 * Av fun p => gs f (r • om p)
    simp only [B,g]
    --> ⊢ (Av fun p => r ^ 2 * θ r / 2 * ((fderiv ℝ f (r • om p)) (om p) - u r) ^ 2 + (w r + θ r) * (f (r • om p) - m r) ^ 2) + … ≤ (r ^ 2 * θ r / 2 * Av fun p => gs f (r • om p)) + w r * Av fun p => f (r • om p) ^ 2
    rw [Ava (by fun_prop) (by fun_prop),Avm,Avm,Avv (by fun_prop),Avv (by fun_prop),em,eu]
    --> ⊢ r ^ 2 * θ r / 2 * ((Av fun p => (fderiv ℝ f (r • om p)) (om p) ^ 2) - 2 * u r * (4 * π * u r) + u r ^ 2 * (4 * π)) + (w r + θ r) * ((Av fun p => f (r • om p) ^ 2) - 2 * m r * (4 * π * m r) + m r ^ 2 * (4 * π)) + … ≤ …
    rw [Avv (by fun_prop),em] at h
    --> h : (2 * ((Av fun p => f (r • om p) ^ 2) - 2 * x * (4 * π * m r) + x ^ 2 * (4 * π)) + …) ≤ r ^ 2 * Av fun p => gs f (r • om p)
    have:=θn r
    --> this : 0 ≤ θ r
    linarith [mul_le_mul_of_nonneg_left h this,(by positivity:0≤θ r*π*(x-m r)^2)]
  rw [intervalIntegral.integral_add (Continuous.intervalIntegrable (by unfold B; fun_prop) _ _) (Continuous.intervalIntegrable (by fun_prop) _ _),intervalIntegral.integral_const_mul] at k
  --> k : (∫ (x : ℝ) in 0..30, Av (B x)) + 4 * π * ∫ (x : ℝ) in 0..30, x ^ 2 * θ x / 2 * u x ^ 2 + w x * m x ^ 2 ≤ ∫ (r : ℝ) in 0..30, g r
  rw [show ∀x y:ℝ,((4*π*x)^2+(4*π*y)^2)/(4*π)=4*π*(x^2+y^2) from fun x y=>by field_simp]
  --> ⊢ 0 ≤ … + 4 * π * ((∫ (r : ℝ) in 0..30, r ^ 2 * a r * m r) ^ 2 + (∫ (r : ℝ) in 0..30, r ^ 2 * b r * m r) ^ 2)
  linarith [mul_nonneg pi_pos.le (HA m u dm cu)]
def ee (i:Fin 44) (k:Fin 3) : Cf 44 := Pi.single i (EuclideanSpace.single k 1)
lemma kinE (ψ x) : kinetic Sy.mass ψ x=∑i,∑k,(1/2)*fderiv ℝ ψ x (ee i k)^2 := by simp only [kinetic,Sy,screened,ee]; /-> ⊢ ∑ i, ∑ k, (fderiv ℝ ψ x) (Pi.single i (EuclideanSpace.single k 1)) ^ 2 / (2 * 1) = ∑ i, ∑ k, 1 / 2 * (fderiv ℝ ψ x) (Pi.single i (EuclideanSpace.single k 1)) ^ 2 -/ sr
lemma swn : (0:ℝ)<1 := one_pos
lemma veI {n} {ψ:Cf n→ℝ} (c:Continuous ψ) (s:HasCompactSupport ψ) {w:Cf n→ℝ} (I:Integrable fun x:Cf n=>w x*∏k,G 1 0 (x k)) : Integrable fun x=>w x*ψ x^2 := by
  have p (x:Cf n):∏k,G 1 0 (x k)≠0 := by unfold G; /-> ⊢ ∏ k, rexp (-1 * ‖x k - 0‖ ^ 2) ≠ 0 -/ positivity
  refine (imc I (g:=fun x=>(∏k,G 1 0 (x k))⁻¹*ψ x^2) ((Continuous.fun_inv₀ (f:=fun x:Cf n=>∏k,G 1 0 (x k)) (by unfold G; fun_prop) p).fun_mul (c.fun_pow 2)) ((csq s).mono fun x hx=>right_ne_zero_of_mul hx)).congr (.of_forall fun x=>?_)
  --> x : Cf n
  --> ⊢ (fun x => (w x * ∏ k, G 1 0 (x k)) * ((∏ k, G 1 0 (x k))⁻¹ * ψ x ^ 2)) x = (fun x => w x * ψ x ^ 2) x
  simp only [mul_assoc,mul_inv_cancel_left₀ (p x)]
open Filter Topology in
lemma dlim {F c:Cf 44→ℝ} {a} (I:HI F a) (k:Continuous c) (s:HasCompactSupport c) : ∃g:ℝ→ℝ,Continuous g ∧ g 0=a*c 0 ∧ ∀t,HI (fun x=>F x*c (t•x)) (g t) := by
  obtain ⟨b,hb⟩:=s.exists_bound_of_continuous k
  --> b : ℝ;  hb : ∀ (x : Cf 44), ‖c x‖ ≤ b
  have J (t:ℝ):Integrable fun x=>F x*c (t•x):=I.1.mul_bdd (Continuous.aestronglyMeasurable (by fun_prop)) (.of_forall fun x=>hb _)
  refine ⟨fun t=>∫x,F x*c (t•x),?_,by simp [integral_mul_const,I.2],fun t=>.of (J t)⟩
  --> ⊢ Continuous fun t => ∫ (x : Cf 44), F x * c (t • x)
  exact continuous_of_dominated (fun t=>(J t).1) (fun t=>.of_forall fun x=>by rw [norm_mul]; exact mul_le_mul_of_nonneg_left (hb _) (norm_nonneg _)) (I.1.norm.mul_const b) (.of_forall fun x=>by fun_prop)
lemma cutoff {ψ:Cf 44→ℝ} (d:ContDiff ℝ (⊤:ℕ∞) ψ) (pa:Pauli 22 ψ) {n v B:ℝ} {K:Fin 44→ Fin 3→ℝ} (N:HI (fun x=>ψ x^2) n) (np:0< n)
    (hV:HI (fun x=>Sy.potential x*ψ x^2) v) (hK:∀i k,HI (fun x=>fderiv ℝ ψ x (ee i k)^2) (K i k)) (l:(∑i,∑k,(1/2)*K i k)+v< n*B) : ∃f,Sy.IsState f ∧ Sy.energy f< B := by
  obtain ⟨χ,dc,s,c0,sy⟩:∃χ:Cf 44→ℝ,ContDiff ℝ (⊤:ℕ∞) χ ∧ HasCompactSupport χ ∧ χ 0=1 ∧ ∀(σ:Equiv.Perm (Fin 44)) x,χ (x∘σ)=χ x := by
    let b:ContDiffBump (0:Space):=⟨1,2,one_pos,one_lt_two⟩
    refine ⟨fun x=>∏i,b (x i),contDiff_prod fun i _=>b.contDiff.comp (by fun_prop),.intro (isCompact_univ_pi fun _=>b.hasCompactSupport) fun x m=>?_,prod_eq_one fun i _=>b.one_of_mem_closedBall (by simp [b]),fun σ x=>Equiv.prod_comp σ fun i=>b (x i)⟩
    --> x : Cf 44;  m : x ∉ Set.univ.pi fun x => tsupport ↑b  ⊢ ∏ i, ↑b (x i) = 0
    obtain ⟨i,k⟩:=not_forall.1 (mt Set.mem_univ_pi.2 m)
    --> i : Fin 44;  k : x i ∉ tsupport ↑b
    exact prod_eq_zero (mem_univ i) (image_eq_zero_of_notMem_tsupport k)
  have c1:=dc.continuous; have c2:=dc.continuous_fderiv (by simp); have c3:=d.continuous; have c4:=d.continuous_fderiv (by simp)
  --> c1 : Continuous χ;  c2 : Continuous (fderiv ℝ χ);  c3 : Continuous ψ;  c4 : Continuous (fderiv ℝ ψ)
  have I (i k):Integrable fun x=>ψ x*fderiv ℝ ψ x (ee i k):=(N.add (hK i k)).1.mono' (Continuous.aestronglyMeasurable (by fun_prop)) (.of_forall fun x=>by
    --> i : Fin 44;  k : Fin 3;  x : Cf 44
    --> ⊢ ‖ψ x * (fderiv ℝ ψ x) (ee i k)‖ ≤ ψ x ^ 2 + (fderiv ℝ ψ x) (ee i k) ^ 2
    rw [norm_eq_abs,abs_le]; /-> ⊢ -(ψ x ^ 2 + (fderiv ℝ ψ x) (ee i k) ^ 2) ≤ ψ x * (fderiv ℝ ψ x) (ee i k) ∧ ψ x * (fderiv ℝ ψ x) (ee i k) ≤ … -/ constructor <;> nlinarith [sq_nonneg (ψ x+fderiv ℝ ψ x (ee i k)),sq_nonneg (ψ x-fderiv ℝ ψ x (ee i k))])
  obtain ⟨gn,cn,n0,hn⟩:=dlim N (by fun_prop) (csq s)
  --> gn : ℝ → ℝ;  cn : Continuous gn;  n0 : gn 0 = n * χ 0 ^ 2
  --> hn : ∀ (t : ℝ), HI (fun x => ψ x ^ 2 * χ (t • x) ^ 2) (gn t)
  obtain ⟨gv,cv,v0,hv⟩:=dlim hV (by fun_prop) (csq s)
  --> gv : ℝ → ℝ;  cv : Continuous gv;  v0 : gv 0 = v * χ 0 ^ 2
  --> hv : ∀ (t : ℝ), HI (fun x => Sy.potential x * ψ x ^ 2 * χ (t • x) ^ 2) (gv t)
  choose a ca a0 ha using fun i k=>dlim (hK i k) (by fun_prop) (csq s)
  --> a : Fin 44 → Fin 3 → ℝ → ℝ;  ca : ∀ (i : Fin 44) (k : Fin 3), Continuous (a i k)
  --> a0 : ∀ (i : Fin 44) (k : Fin 3), a i k 0 = K i k * χ 0 ^ 2
  --> ha : ∀ (i : Fin 44) (k : Fin 3) (t : ℝ), HI (fun x => (fderiv ℝ ψ x) (ee i k) ^ 2 * χ (t • x) ^ 2) (a i k t)
  choose b cb b0 hb using fun i k=>dlim (.of (I i k)) (c:=fun x=>χ x*fderiv ℝ χ x (ee i k)) (by fun_prop) s.mul_right
  --> b : Fin 44 → Fin 3 → ℝ → ℝ;  cb : ∀ (i : Fin 44) (k : Fin 3), Continuous (b i k)
  --> b0 : ∀ (i : Fin 44) (k : Fin 3), b i k 0 = (∫ (x : Cf 44), ψ x * (fderiv ℝ ψ x) (ee i k)) * (χ 0 * (fderiv ℝ χ 0) (ee i k))
  --> hb : ∀ (i : Fin 44) (k : Fin 3) (t : ℝ), HI (fun x => ψ x * (fderiv ℝ ψ x) (ee i k) * (χ (t • x) * (fderiv ℝ χ (t • x)) (ee i k))) (b i k t)
  choose c cc _ hc using fun i k=>dlim N (by fun_prop) (csq (s.fderiv_apply ℝ (ee i k)))
  --> c : Fin 44 → Fin 3 → ℝ → ℝ;  cc : ∀ (i : Fin 44) (k : Fin 3), Continuous (c i k)
  --> h✝ : ∀ (i : Fin 44) (k : Fin 3), c i k 0 = n * (fderiv ℝ χ 0) (ee i k) ^ 2
  --> hc : ∀ (i : Fin 44) (k : Fin 3) (t : ℝ), HI (fun x => ψ x ^ 2 * (fderiv ℝ χ (t • x)) (ee i k) ^ 2) (c i k t)
  have e1:∀ᶠt in nhds (0:ℝ),0< gn t:=continuousAt_const.eventually_lt cn.continuousAt (by simpa [n0,c0])
  have e2:∀ᶠt in nhds (0:ℝ),(∑i,∑k,(1/2)*(a i k t+2*t*b i k t+t^2*c i k t))+gv t< gn t*B:=ContinuousAt.eventually_lt (Continuous.continuousAt (by fun_prop)) (by fun_prop) (by simpa [n0,c0,v0,a0] using l)
  obtain ⟨t,⟨p,q⟩,t0⟩:=(((e1.and e2).filter_mono (nhdsWithin_le_nhds (s:={0}ᶜ))).and self_mem_nhdsWithin).exists
  --> t : ℝ;  t0 : t ∉ {0};  p : 0 < gn t
  --> q : ∑ i, ∑ k, 1 / 2 * (a i k t + 2 * t * b i k t + t ^ 2 * c i k t) + gv t < gn t * B
  obtain ⟨z,hz⟩:∃z:ℝ,z^2=(gn t)⁻¹:=⟨_,sq_sqrt (by positivity)⟩
  refine ⟨fun x=>z*(ψ x*χ (t•x)),⟨by fun_prop,(s.comp_smul t0).mul_left.mul_left,fun i j a b x=>?_,(((hn t).mul (z^2)).cg (fun x=>by ring) (by rw [hz]; field_simp)).2⟩,?_⟩
  --> ca : ∀ (i : Fin 44) (k : Fin 3), Continuous (a✝ i k)
  --> a0 : ∀ (i : Fin 44) (k : Fin 3), a✝ i k 0 = K i k * χ 0 ^ 2
  --> ha : ∀ (i : Fin 44) (k : Fin 3) (t : ℝ), HI (fun x => (fderiv ℝ ψ x) (ee i k) ^ 2 * χ (t • x) ^ 2) (a✝ i k t)
  --> cb : ∀ (i : Fin 44) (k : Fin 3), Continuous (b✝ i k);  b0 : ∀ (i : Fin 44) (k : Fin 3), b✝ i k 0 = …
  --> hb : ∀ (i : Fin 44) (k : Fin 3) (t : ℝ), HI … (b✝ i k t)
  --> e2 : ∀ᶠ (t : ℝ) in nhds 0, ∑ i, ∑ k, 1 / 2 * (a✝ i k t + 2 * t * b✝ i k t + t ^ 2 * c i k t) + gv t < gn t * B
  --> q : ∑ i, ∑ k, 1 / 2 * (a✝ i k t + 2 * t * b✝ i k t + t ^ 2 * c i k t) + gv t < gn t * B;  i j : Fin 44
  --> a : i ≠ j;  b : ↑i < 22 ↔ ↑j < 22;  x : Fin 44 → Space
  --> ⊢ (fun x => z * (ψ x * χ (t • x))) (x ∘ ⇑(Equiv.swap i j)) = -(fun x => z * (ψ x * χ (t • x))) x
  · have:χ (t•(x∘Equiv.swap i j))=χ (t•x):=sy (Equiv.swap i j) (t•x)
    simp only [this,pa i j a b x]; /-> ⊢ z * (-ψ x * χ (t • x)) = -(z * (ψ x * χ (t • x))) -/ ring
  --> ⊢ (Sy.energy fun x => z * (ψ x * χ (t • x))) < B
  have J:=((HI.us fun i=>HI.us fun k=>(((ha i k t).add ((hb i k t).mul (2*t))).add ((hc i k t).mul (t^2))).mul (1/2)).add (hv t)).mul (z^2)
  --> J : HI (fun x => z ^ 2 * (∑ i, ∑ i_1, 1 / 2 * ((fderiv ℝ ψ x) (ee i i_1) ^ 2 * χ (t • x) ^ 2 + 2 * t * (ψ x * (fderiv ℝ ψ x) (ee i i_1) * (χ (t • x) * (fderiv ℝ χ (t • x)) (ee i i_1))) + t ^ 2 * (ψ x ^ 2 * (fderiv ℝ χ (t • x)) (ee i i_1) ^ 2)) + Sy.potential x * ψ x ^ 2 * χ (t • x) ^ 2)) (z ^ 2 * (∑ i, ∑ i_1, 1 / 2 * (a i i_1 t + 2 * t * b i i_1 t + t ^ 2 * c i i_1 t) + gv t))
  refine (J.cg (fun x=>?_) rfl).2.trans_lt (by rwa [hz,inv_mul_lt_iff₀ p])
  --> x : Cf 44
  --> ⊢ kinetic Sy.mass (fun x => z * (ψ x * χ (t • x))) x + Sy.potential x * (fun x => z * (ψ x * χ (t • x))) x ^ 2 = z ^ 2 * (∑ i, ∑ i_1, 1 / 2 * ((fderiv ℝ ψ x) (ee i i_1) ^ 2 * χ (t • x) ^ 2 + 2 * t * (ψ x * (fderiv ℝ ψ x) (ee i i_1) * (χ (t • x) * (fderiv ℝ χ (t • x)) (ee i i_1))) + t ^ 2 * (ψ x ^ 2 * (fderiv ℝ χ (t • x)) (ee i i_1) ^ 2)) + Sy.potential x * ψ x ^ 2 * χ (t • x) ^ 2)
  have D:HasFDerivAt (fun x=>z*(ψ x*χ (t•x))) _ x:=((d.differentiable (by simp) x).hasFDerivAt.mul ((dc.differentiable (by simp) (t•x)).hasFDerivAt.comp x ((hasFDerivAt_id (𝕜:=ℝ) x).const_smul t))).const_mul z
  --> D : HasFDerivAt (fun x => z * (ψ x * χ (t • x))) (z • (ψ x • fderiv ℝ χ (t • x) ∘SL (t • ContinuousLinearMap.id ℝ (Cf 44)) + (χ ∘ HSMul.hSMul t) x • fderiv ℝ ψ x)) x
  rw [kinE,D.fderiv,mul_add]; refine congrArg₂ _ ?_ (by ring)
  --> ⊢ ∑ i, ∑ k, 1 / 2 * (z • (ψ x • fderiv ℝ χ (t • x) ∘SL (t • ContinuousLinearMap.id ℝ (Cf 44)) + (χ ∘ HSMul.hSMul t) x • fderiv ℝ ψ x)) (ee i k) ^ 2 = z ^ 2 * …
  simp [mul_sum]; /-> ⊢ ∑ x_1, ∑ x_2, 2⁻¹ * (z * (ψ x * (t * (fderiv ℝ χ (t • x)) (ee x_1 x_2))) + z * (χ (t • x) * (fderiv ℝ ψ x) (ee x_1 x_2))) ^ 2 = ∑ x_1, ∑ i, z ^ 2 * (2⁻¹ * ((fderiv ℝ ψ x) (ee x_1 i) ^ 2 * χ (t • x) ^ 2 + 2 * t * (ψ x * (fderiv ℝ ψ x) (ee x_1 i) * (χ (t • x) * (fderiv ℝ χ (t • x)) (ee x_1 i))) + t ^ 2 * (ψ x ^ 2 * (fderiv ℝ χ (t • x)) (ee x_1 i) ^ 2))) -/ sr

lemma interp (R f:ℕ→ℝ) (n) (m:∀i j,i≤ j→ j≤ n→ R i≤ R j) (s:∀i< n,R i< R (i+1)) : ∃l:ℝ→ℝ,Continuous l ∧ (∀r,r≤ R 0→ l r=f 0) ∧ (∀r,R n≤ r→ l r=f n) ∧ ∀i< n,∀r,R i≤ r→ r≤ R (i+1)→ l r=f i+(r-R i)/(R (i+1)-R i)*(f (i+1)-f i) := by
  induction n with
  --> m : ∀ (i j : ℕ), i ≤ j → j ≤ 0 → R i ≤ R j;  s : ∀ i < 0, R i < R (i + 1)
  --> ⊢ ∃ l, Continuous l ∧ (∀ r ≤ R 0, l r = f 0) ∧ (∀ (r : ℝ), R 0 ≤ r → l r = f 0) ∧ ∀ i < 0, …
  | zero => exact ⟨fun _=>f 0,continuous_const,by simp⟩
  | succ n ih =>
    --> ih : (∀ (i j : ℕ), i ≤ j → j ≤ n → R i ≤ R j) → (∀ i < n, R i < R (i + 1)) → ∃ l, Continuous l ∧ (∀ r ≤ R 0, l r = f 0) ∧ (∀ (r : ℝ), R n ≤ r → l r = f n) ∧ ∀ i < n, ∀ (r : ℝ), R i ≤ r → r ≤ R (i + 1) → l r = f i + (r - R i) / (R (i + 1) - R i) * (f (i + 1) - f i)
    --> m : ∀ (i j : ℕ), i ≤ j → j ≤ n + 1 → R i ≤ R j;  s : ∀ i < n + 1, R i < R (i + 1)
    --> ⊢ ∃ l, Continuous l ∧ (∀ r ≤ R 0, l r = f 0) ∧ (∀ (r : ℝ), R (n + 1) ≤ r → l r = f (n + 1)) ∧ ∀ i < n + 1, …
    obtain ⟨l,c,a,b,e⟩:=ih (fun i j a b=>m i j a (by omega)) (fun i a=>s i (by omega))
    --> l : ℝ → ℝ;  c : Continuous l;  a : ∀ r ≤ R 0, l r = f 0;  b : ∀ (r : ℝ), R n ≤ r → l r = f n
    --> e : ∀ i < n, ∀ (r : ℝ), R i ≤ r → r ≤ R (i + 1) → l r = f i + (r - R i) / (R (i + 1) - R i) * (f (i + 1) - f i)
    have p:=s n (by omega); have z:=(sub_pos.2 p).ne'
    --> p : R n < R (n + 1);  z : R (n + 1) - R n ≠ 0
    refine ⟨fun r=>l r+(max (R n) (min r (R (n+1)))-R n)/(R (n+1)-R n)*(f (n+1)-f n),by fun_prop,fun r h=>?_,fun r h=>?_,fun i h r x y=>?_⟩
    --> r : ℝ;  h : r ≤ R 0
    --> ⊢ (fun r => l r + (max (R n) (min r (R (n + 1))) - R n) / (R (n + 1) - R n) * (f (n + 1) - f n)) r = f 0
    · simp [a r h,h.trans (m 0 n (by omega) (by omega))]
    --> r : ℝ;  h : R (n + 1) ≤ r
    --> ⊢ (fun r => l r + (max (R n) (min r (R (n + 1))) - R n) / (R (n + 1) - R n) * (f (n + 1) - f n)) r = f (n + 1)
    · simp [h,p.le,z,b r (p.le.trans h)]
    --> i : ℕ;  h : i < n + 1;  r : ℝ;  x : R i ≤ r;  y : r ≤ R (i + 1)
    --> ⊢ (fun r => l r + (max (R n) (min r (R (n + 1))) - R n) / (R (n + 1) - R n) * (f (n + 1) - f n)) r = …
    · by_cases k:i=n
      --> k : i = n
      · subst k; simp [x,y,b r x]
      --> k : ¬i = n
      · simp [y.trans (m _ n (by omega) (by omega)),e i (by omega) r x y]
def Qf (v:ℕ→ℝ) (g a b:ℝ) := v 0*g^2+2*(v 1*(g*a)+v 2*(g*b)+v 4*(a*b))+v 3*a^2+v 5*b^2
def ww (A r) := r^2*YY A r-ZZ A*(r*exp (-0.25*r))
@[fun_prop] lemma crp (q A) : Continuous (rp q A) := by unfold rp; /-> ⊢ Continuous fun r => ∑ j ∈ range 38, rc q A j * max 0 (min 1 ((kn (j + 1) - r) / (kn (j + 1) - kn j))) -/ fun_prop
@[fun_prop] lemma cYY (A) : Continuous (YY A) := by unfold YY UU hub SS ov; fun_prop
@[fun_prop] lemma cww (A) : Continuous (ww A) := by unfold ww; /-> ⊢ Continuous fun r => r ^ 2 * YY A r - ZZ A * (r * rexp (-0.25 * r)) -/ fun_prop
lemma ovp {a b:ℝ} (h:0< a) (k:0< b) (r) : 0< ov a b r := by unfold ov p3; /-> ⊢ 0 < π / (a + b) * √(π / (a + b)) * rexp (-(a * b / (a + b)) * r) -/ positivity
lemma ova {a b x y:ℝ} (h:0< a) (k:0< b) (p:0≤ x) (l:x≤ y) : ov a b (y^2)≤ ov a b (x^2) := by simp only [ov,p3,neg_mul]; /-> ⊢ π / (a + b) * √(π / (a + b)) * rexp (-(a * b / (a + b) * y ^ 2)) ≤ π / (a + b) * √(π / (a + b)) * rexp (-(a * b / (a + b) * x ^ 2)) -/ gcongr
lemma hubm {x y z g:ℝ} (p:0< z) (l:g≤ y) : g*x-g^2*z/2≤ hub x y z := by
  obtain ⟨t,rfl⟩:∃t,x=t*z:=⟨x/z,by field_simp⟩
  --> ⊢ g * (t * z) - g ^ 2 * z / 2 ≤ hub (t * z) y z
  rw [hub,mul_div_cancel_right₀ _ p.ne']
  --> ⊢ g * (t * z) - g ^ 2 * z / 2 ≤ min t y * (t * z) - min t y ^ 2 * z / 2
  rcases le_total t y with h|h
  --> h : t ≤ y
  · rw [min_eq_left h]; /-> ⊢ g * (t * z) - g ^ 2 * z / 2 ≤ t * (t * z) - t ^ 2 * z / 2 -/ linarith [mul_nonneg p.le (sq_nonneg (g-t))]
  --> h : y ≤ t
  · rw [min_eq_right h]; /-> ⊢ g * (t * z) - g ^ 2 * z / 2 ≤ y * (t * z) - y ^ 2 * z / 2 -/ linarith [mul_nonneg p.le (mul_nonneg (sub_nonneg.2 l) (by linarith:0≤2*t-y-g))]
def IL (q A j:ℕ) (l:ℝ→ℝ) := Continuous l ∧ (∀r,r≤ R 0→ l r=0) ∧ (∀r,R 24000≤ r→ l r=0) ∧ ∀i<24000,∀r,R i≤ r→ r≤ R (i+1)→ l r=L q A i j+(r-R i)/(R (i+1)-R i)*(L q A (i+1) j-L q A i j)
lemma chain (R a:ℕ→ℝ) {f:ℝ→ℝ} (c:Continuous f) (n) (h:∀i< n,a (i+1)-a i≤∫r in R i..R (i+1),f r) : a n-a 0≤∫r in R 0..R n,f r := by
  rw [←sum_range_sub,←intervalIntegral.sum_integral_adjacent_intervals fun _ _=>c.intervalIntegrable _ _]; /-> ⊢ ∑ i ∈ range n, (a (i + 1) - a i) ≤ ∑ k ∈ range n, ∫ (x : ℝ) in R k..R (k + 1), f x -/ exact rle h
section
variable (h:Facts)
include h
lemma Rm (i j) (l:i≤ j) (k:j≤24000) : R i≤ R j := by
  induction j,l using Nat.le_induction with
  --> k : i ≤ 24000  ⊢ R i ≤ R i
  | base => rfl
  --> ih : j ≤ 24000 → R i ≤ R j;  k : j + 1 ≤ 24000  ⊢ R i ≤ R (j + 1)
  | succ j l ih => exact (ih (by omega)).trans (h.fR.2.2.2 j k).le
lemma Rp (i) (k:i≤24000) : 0< R i := h.fR.1.trans_le (Rm h 0 i (by omega) k)
lemma oop {k} (l:k<16) : 0< oo k := ovp (h.fk k l).1 (h.fk k l).1 _
variable {A:ℕ} (hA:A<13)
include hA
lemma rpn {q} (l:q<2) (r) : 0≤ rp q A r := sum_nonneg fun j m=>mul_nonneg (h.fr q l A hA j (mem_range.1 m)).2 (le_max_left _ _)
lemma rpa {q} (l:q<2) {x y} (k:x≤ y) : rp q A y≤ rp q A x := rle fun j m=>by
  --> ⊢ rc q A j * max 0 (min 1 ((kn (j + 1) - y) / (kn (j + 1) - kn j))) ≤ rc q A j * max 0 (min 1 ((kn (j + 1) - x) / (kn (j + 1) - kn j)))
  obtain ⟨a,b⟩:=h.fr q l A hA j m; have:=sub_pos.2 a; /-> a : kn j < kn (j + 1);  b : 0 ≤ rc q A j;  this : 0 < kn (j + 1) - kn j -/ gcongr
lemma SSn {k} (l:k<16) (r) : 0≤ SS A k r := sum_nonneg fun j m=>have a:=h.fs A hA k l j (mem_range.1 m); mul_nonneg a.2 (ovp (h.fk k l).1 a.1 _).le
lemma SSa {k} (l:k<16) {x y} (p:0≤ x) (q:x≤ y) : SS A k y≤ SS A k x := rle fun j m=>have a:=h.fs A hA k l j m; mul_le_mul_of_nonneg_left (ova (h.fk k l).1 a.1 p q) a.2
lemma Zp : 0< ZZ A := (h.f0 0 two_pos A hA).1
lemma Yn (r) : ZZ A*0.0000185≤ YY A r := by
  refine le_add_of_nonneg_left (add_nonneg (rpn h hA one_lt_two r) (add_nonneg (sum_nonneg fun k m=>?_) (sum_nonneg fun k m=>?_))) <;> rw [mem_range] at m <;> apply mul_nonneg (h.fk _ (by omega)).2
  --> k : ℕ;  m : k < 7  ⊢ 0 ≤ SS A k r
  · exact SSn h hA (by omega) r
  --> k : ℕ;  m : k < 9  ⊢ 0 ≤ hub (SS A (7 + k) r) (√(rp 0 A r)) (oo (7 + k))
  · exact le_trans (by simp) (hubm (oop h (by omega)) (sqrt_nonneg _))
lemma Ya {x y} (p:0≤ x) (q:x≤ y) : YY A y≤ YY A x := by
  refine add_le_add (add_le_add (rpa h hA one_lt_two q) (add_le_add (rle fun k m=>?_) (rle fun k m=>?_))) le_rfl <;> apply mul_le_mul_of_nonneg_left _ (h.fk _ (by omega)).2
  --> k : ℕ;  m : k < 7  ⊢ SS A k y ≤ SS A k x
  · exact SSa h hA (by omega) p q
  --> k : ℕ;  m : k < 9
  --> ⊢ hub (SS A (7 + k) y) (√(rp 0 A y)) (oo (7 + k)) ≤ hub (SS A (7 + k) x) (√(rp 0 A x)) (oo (7 + k))
  · have l:7+k<16 := by omega
    refine le_trans ?_ (hubm (oop h l) ((min_le_right (SS A (7+k) y/oo (7+k)) _).trans (sqrt_le_sqrt (rpa h hA two_pos q))))
    --> ⊢ … ≤ min (SS A (7 + k) y / oo (7 + k)) √(rp 0 A y) * SS A (7 + k) x - min (SS A (7 + k) y / oo (7 + k)) √(rp 0 A y) ^ 2 * oo (7 + k) / 2
    exact sub_le_sub_right (mul_le_mul_of_nonneg_left (SSa h hA l p q) (le_min (div_nonneg (SSn h hA l y) (oop h l).le) (sqrt_nonneg _))) _
set_option maxHeartbeats 2000000 in
lemma radial {q} (hq:q<2) {a b} (ha:IL q A 0 a) (hb:IL q A 1 b) (g u:ℝ→ℝ) (d:∀r,HasDerivAt g (u r) r) (cu:Continuous u) :
    0≤(∫r in 0..30,(r^2*rp 0 A r/2*u r^2+(ww A r+q*rp 0 A r)*g r^2))+(1-q)*((∫r in 0..30,a r*g r)^2+(∫r in 0..30,b r*g r)^2) := by
  have cg:=dcon d; have zp:=Zp h hA
  --> cg : Continuous g;  zp : 0 < ZZ A
  have yn (r):0≤ YY A r:=le_trans (by positivity) (Yn h hA r)
  have pr {j a} (k:IL q A j a):∃y:ℝ→ℝ,(∀r,HasDerivAt y (a r*g r) r) ∧ y (R 0)=0 ∧ ∫r in 0..30,a r*g r=y 30 :=
    ⟨fun t=>∫r in 0..t,a r*g r,fun r=>((k.1.mul cg).integral_hasStrictDerivAt 0 r).hasDerivAt,(icc h.fR.1.le _).trans (setIntegral_eq_zero_of_forall_eq_zero fun r m=>by simp [k.2.1 r m.2]),rfl⟩
  obtain ⟨y,dy,y0,ey⟩:=pr ha; obtain ⟨z,dz,z0,ez⟩:=pr hb
  --> y : ℝ → ℝ;  dy : ∀ (r : ℝ), HasDerivAt y (a r * g r) r;  y0 : y (R 0) = 0
  --> ey : ∫ (r : ℝ) in 0..30, a r * g r = y 30;  z : ℝ → ℝ;  dz : ∀ (r : ℝ), HasDerivAt z (b r * g r) r
  --> z0 : z (R 0) = 0;  ez : ∫ (r : ℝ) in 0..30, b r * g r = z 30
  rw [ey,ez]
  --> ⊢ 0 ≤ … + (1 - ↑q) * (y 30 ^ 2 + z 30 ^ 2)
  have c:Continuous fun r=>r^2*rp 0 A r/2*u r^2+(ww A r+q*rp 0 A r)*g r^2 := by fun_prop
  have k:=chain R (fun i=> -Qf (V q A i) (g (R i)) (y (R i)) (z (R i))) c 24000 (fun i hi=>by
    --> i : ℕ;  hi : i < 24000
    --> ⊢ -Qf (V q A (i + 1)) (g (R (i + 1))) (y (R (i + 1))) (z (R (i + 1))) - -Qf (V q A i) (g (R i)) (y (R i)) (z (R i)) ≤ ∫ (r : ℝ) in R i..R (i + 1), …
    have l:=h.fR.2.2.2 i hi; have lp:=sub_pos.2 l; have p:=Rp h i hi.le
    --> l : R i < R (i + 1);  lp : 0 < R (i + 1) - R i;  p : 0 < R i
    let v:=fun r j=>V q A i j+(r-R i)/(R (i+1)-R i)*(V q A (i+1) j-V q A i j)
    have dv (r j):HasDerivAt (v · j) (dV q A i j) r:=(((((hasDerivAt_id' r).sub_const _).div_const _).mul_const _).const_add _).congr_deriv (by unfold dV; /-> r : ℝ;  j : ℕ  ⊢ 1 / (R (i + 1) - R i) * (V q A (i + 1) j - V q A i j) = (V q A (i + 1) j - V q A i j) / (R (i + 1) - R i) -/ ring)
    have D (r):HasDerivAt (fun r=> -Qf (v r) (g r) (y r) (z r)) _ r:=(((((dv r 0).fun_mul (dsq (d r))).fun_add (((((dv r 1).fun_mul ((d r).fun_mul (dy r))).fun_add ((dv r 2).fun_mul ((d r).fun_mul (dz r)))).fun_add ((dv r 4).fun_mul ((dy r).fun_mul (dz r)))).const_mul 2)).fun_add ((dv r 3).fun_mul (dsq (dy r)))).fun_add ((dv r 5).fun_mul (dsq (dz r)))).fun_neg
    refine le_trans (le_of_eq (by simp [v,lp.ne'])) (ftc l.le D c fun r m n=>?_)
    --> r : ℝ;  m : R i < r;  n : r < R (i + 1)
    --> ⊢ -(dV q A i 0 * g r ^ 2 + v r 0 * (2 * g r * u r) + 2 * (dV q A i 1 * (g r * y r) + v r 1 * (u r * y r + g r * (a r * g r)) + (dV q A i 2 * (g r * z r) + v r 2 * (u r * z r + g r * (b r * g r))) + (dV q A i 4 * (y r * z r) + v r 4 * (a r * g r * z r + y r * (b r * g r)))) + (dV q A i 3 * y r ^ 2 + v r 3 * (2 * y r * (a r * g r))) + (dV q A i 5 * z r ^ 2 + v r 5 * (2 * z r * (b r * g r)))) ≤ …
    have r0:=p.trans m
    --> r0 : 0 < r
    have t1:=rpa h hA two_pos n.le; have t0:=rpn h hA two_pos (R (i+1)); have y1:=Ya h hA r0.le n.le; have y2:=yn (R (i+1))
    --> t1 : rp 0 A (R (i + 1)) ≤ rp 0 A r;  t0 : 0 ≤ rp 0 A (R (i + 1));  y1 : YY A (R (i + 1)) ≤ YY A r
    --> y2 : 0 ≤ YY A (R (i + 1))
    have P:pl A i≤ r^2*rp 0 A r/2 := by unfold pl; /-> ⊢ R i ^ 2 * rp 0 A (R (i + 1)) / 2 ≤ r ^ 2 * rp 0 A r / 2 -/ gcongr
    have W:wl A i+q*rp 0 A (R (i+1))≤ ww A r+q*rp 0 A r := by have:=p.trans l; simp only [wl,ww,neg_mul]; /-> this : 0 < R (i + 1)  ⊢ R i ^ 2 * YY A (R (i + 1)) - ZZ A * (R (i + 1) * rexp (-(0.25 * R i))) + ↑q * rp 0 A (R (i + 1)) ≤ r ^ 2 * YY A r - ZZ A * (r * rexp (-(0.25 * r))) + ↑q * rp 0 A r -/ gcongr
    rw [ha.2.2.2 i hi r m.le n.le,hb.2.2.2 i hi r m.le n.le]; simp only [v]
    have s:0≤(r-R i)/(R (i+1)-R i):=div_nonneg (by linarith) lp.le
    have s':0≤1-(r-R i)/(R (i+1)-R i):=sub_nonneg.2 ((div_le_one lp).2 (by linarith))
    generalize (r-R i)/(R (i+1)-R i)=t at s s' ⊢
    --> t : ℝ;  s : 0 ≤ t;  s' : 0 ≤ 1 - t  ⊢ (long)
    have K (m a n b):=h.fp q hq A hA i hi m a n b (fun j=>if j=0 then u r else if j=1 then g r else if j=2 then y r else z r)
    --> K : ∀ m < 2, ∀ n < 2, 0 ≤ ∑ i_1 ∈ range 4, ∑ j ∈ range 4, (if i_1 = 0 then u r else if i_1 = 1 then g r else if i_1 = 2 then y r else z r) * (fun a b => mat q A i (i + m) (i + n) a b) i_1 j * if j = 0 then u r else if j = 1 then g r else if j = 2 then y r else z r
    --> ⊢ (long)
    have J:=add_nonneg (mul_nonneg s' (add_nonneg (mul_nonneg s' (K 0 two_pos 0 two_pos)) (mul_nonneg s (K 0 two_pos 1 one_lt_two)))) (mul_nonneg s (add_nonneg (mul_nonneg s' (K 1 one_lt_two 0 two_pos)) (mul_nonneg s (K 1 one_lt_two 1 one_lt_two))))
    norm_num [sum_range_succ,mat] at J
    linear_combination J+u r^2*P+g r^2*W)
  --> k : -Qf (V q A 24000) (g (R 24000)) (y (R 24000)) (z (R 24000)) - -Qf (V q A 0) (g (R 0)) (y (R 0)) (z (R 0)) ≤ ∫ (r : ℝ) in R 0..R 24000, r ^ 2 * rp 0 A r / 2 * u r ^ 2 + (ww A r + ↑q * rp 0 A r) * g r ^ 2
  obtain ⟨-,f1,f2⟩:=h.f0 q hq A hA
  --> f1 : 2 * ZZ A * R 0 ≤ rp 0 A (R 0);  f2 : ZZ A * R 0 ^ 2 ≤ V q A 0 0
  have j:=ftc h.fR.1.le (fun r=>((dsq (hasDerivAt_id' r)).fun_mul (dsq (d r))).const_mul (-ZZ A)) c (fun r m n=>by
    --> r : ℝ;  m : 0 < r;  n : r < R 0  ⊢ -ZZ A * (2 * r * 1 * g r ^ 2 + r ^ 2 * (2 * g r * u r)) ≤ …
    have t:=rpa h hA two_pos n.le; have:=rpn h hA two_pos r; have:=yn r
    --> t : rp 0 A (R 0) ≤ rp 0 A r;  this✝ : 0 ≤ rp 0 A r;  this : 0 ≤ YY A r
    have t:2*ZZ A*r≤ rp 0 A r := by nlinarith only [t,f1,zp,n]
    have e:exp (-0.25*r)≤1:=exp_le_one_iff.2 (by linarith only [m])
    have p:0≤ ZZ A*r*(r*u r+g r)^2+(r^2*YY A r+q*rp 0 A r)*g r^2 := by positivity
    unfold ww; /-> ⊢ … ≤ r ^ 2 * rp 0 A r / 2 * u r ^ 2 + (r ^ 2 * YY A r - ZZ A * (r * rexp (-0.25 * r)) + ↑q * rp 0 A r) * g r ^ 2 -/ linear_combination p+(r^2*u r^2/2)*t+(ZZ A*r*g r^2)*e)
  --> j : -ZZ A * (R 0 ^ 2 * g (R 0) ^ 2) - -ZZ A * (0 ^ 2 * g 0 ^ 2) ≤ ∫ (x : ℝ) in 0..R 0, x ^ 2 * rp 0 A x / 2 * u x ^ 2 + (ww A x + ↑q * rp 0 A x) * g x ^ 2
  rw [←intervalIntegral.integral_add_adjacent_intervals (c.intervalIntegrable 0 (R 0)) (c.intervalIntegrable _ 30)]
  --> ⊢ 0 ≤ ((∫ (x : ℝ) in 0..R 0, x ^ 2 * rp 0 A x / 2 * u x ^ 2 + (ww A x + ↑q * rp 0 A x) * g x ^ 2) + ∫ (x : ℝ) in R 0..30, x ^ 2 * rp 0 A x / 2 * u x ^ 2 + (ww A x + ↑q * rp 0 A x) * g x ^ 2) + (1 - ↑q) * (y 30 ^ 2 + z 30 ^ 2)
  simp (disch:=omega) only [h.fR.2.1,y0,z0,Qf,h.fV q hq A hA,if_pos,if_neg,or_true,true_or,if_true] at k
  --> k : -(0 * g 30 ^ 2 + 2 * (0 * (g 30 * y 30) + 0 * (g 30 * z 30) + 0 * (y 30 * z 30)) + (1 - ↑q) * y 30 ^ 2 + (1 - ↑q) * z 30 ^ 2) - -(V q A 0 0 * g (R 0) ^ 2 + 2 * (V q A 0 1 * (g (R 0) * 0) + V q A 0 2 * (g (R 0) * 0) + V q A 0 4 * (0 * 0)) + V q A 0 3 * 0 ^ 2 + V q A 0 5 * 0 ^ 2) ≤ ∫ (r : ℝ) in R 0..30, …
  linear_combination k+j+g (R 0)^2*f2
lemma atomA : ∃φ:ℕ→ Space→ℝ,(∀j<2,Continuous (φ j) ∧ HasCompactSupport (φ j) ∧ ∫x,φ j x^2≤4*π*nl A j) ∧ ∀f,ContDiff ℝ 1 f→ HasCompactSupport f→
    ∃c,HI (fun x=>rp 0 A ‖x‖/2*gs f x+(YY A ‖x‖-ZZ A*vv ‖x‖)*f x^2) c ∧ 0≤ c+(∑j∈range 2,(∫x,φ j x*f x)^2)/(4*π) := by
  have r0:=h.fR.1
  --> r0 : 0 < R 0
  have E (j) (hj:j<2):∃a:ℝ→ℝ,Continuous a ∧ IL 0 A j (fun r=>r^2*a r) ∧ ∀r,30< r→ a r=0 := by
    obtain ⟨l,k⟩:=interp R (L 0 A · j) 24000 (Rm h) h.fR.2.2.2
    --> l : ℝ → ℝ
    --> k : Continuous l ∧ (∀ r ≤ R 0, l r = L 0 A 0 j) ∧ (∀ (r : ℝ), R 24000 ≤ r → l r = L 0 A 24000 j) ∧ ∀ i < 24000, ∀ (r : ℝ), R i ≤ r → r ≤ R (i + 1) → l r = L 0 A i j + (r - R i) / (R (i + 1) - R i) * (L 0 A (i + 1) j - L 0 A i j)
    have k:IL 0 A j l := by simpa [IL,L,h.fL A hA j hj] using k
    refine ⟨fun r=>l r/max r (R 0)^2,k.1.div (by fun_prop) fun r=>by positivity,?_,fun r p=>by simp [k.2.2.1 r (h.fR.2.1.trans_le p.le)]⟩
    --> ⊢ IL 0 A j fun r => r ^ 2 * (fun r => l r / max r (R 0) ^ 2) r
    convert k using 1; ext r
    --> r : ℝ  ⊢ r ^ 2 * (fun r => l r / max r (R 0) ^ 2) r = l r
    rcases le_total r (R 0) with p|p
    --> p : r ≤ R 0
    · simp [k.2.1 r p]
    --> p : R 0 ≤ r
    · have:=r0.trans_le p; simp only [max_eq_left p]; /-> this : 0 < r  ⊢ r ^ 2 * (l r / r ^ 2) = l r -/ field_simp
  choose! a c l t using E
  --> a : ℕ → ℝ → ℝ;  c : ∀ j < 2, Continuous (a j);  l : ∀ j < 2, IL 0 A j fun r => r ^ 2 * a j r
  --> t : ∀ j < 2, ∀ (r : ℝ), 30 < r → a j r = 0
  refine ⟨fun j x=>a j ‖x‖,fun j hj=>?_,fun f d s=>?_⟩
  --> j : ℕ;  hj : j < 2
  --> ⊢ Continuous ((fun j x => a j ‖x‖) j) ∧ HasCompactSupport ((fun j x => a j ‖x‖) j) ∧ ∫ (x : Space), (fun j x => a j ‖x‖) j x ^ 2 ≤ 4 * π * nl A j
  · have c:=c j hj
    --> c : Continuous (a j)
    have s:HasCompactSupport fun x:Space=>a j ‖x‖:=.intro (isCompact_closedBall 0 30) fun x m=>t j hj _ (by simpa using m)
    refine ⟨by fun_prop,s,?_⟩
    --> ⊢ ∫ (x : Space), (fun j x => a j ‖x‖) j x ^ 2 ≤ 4 * π * nl A j
    rw [sph2 (Continuous.integrable_of_hasCompactSupport (by fun_prop) (csq s)) (fun r=>4*π*(r^2*a j r^2)) (fun r p=>by simp only [nom p,Avc]),setIntegral_eq_zero_of_forall_eq_zero (t:=Set.Ioi 30) (fun r p=>by simp [t j hj r p]),add_zero,intervalIntegral.integral_const_mul]
    --> ⊢ 4 * π * ∫ (x : ℝ) in 0..30, x ^ 2 * a j x ^ 2 ≤ 4 * π * nl A j
    apply mul_le_mul_of_nonneg_left _ (by positivity)
    --> ⊢ ∫ (x : ℝ) in 0..30, x ^ 2 * a j x ^ 2 ≤ nl A j
    have I:=(by fun_prop:Continuous fun r=>r^2*a j r^2).intervalIntegrable (μ:=volume)
    --> I : ∀ (a_1 b : ℝ), IntervalIntegrable (fun r => r ^ 2 * a j r ^ 2) volume a_1 b
    rw [←intervalIntegral.integral_add_adjacent_intervals (I 0 (R 0)) (I _ 30),icc r0.le,setIntegral_eq_zero_of_forall_eq_zero (t:=Set.Icc 0 (R 0)) (fun r m=>by linear_combination a j r*(l j hj).2.1 r m.2),zero_add,←h.fR.2.1,←intervalIntegral.sum_integral_adjacent_intervals fun _ _=>I _ _,nl]
    --> ⊢ ∑ k ∈ range 24000, ∫ (x : ℝ) in R k..R (k + 1), x ^ 2 * a j x ^ 2 ≤ ∑ i ∈ range 24000, (R (i + 1) - R i) * (max (LL A i j ^ 2) (LL A (i + 1) j ^ 2) / R i ^ 2)
    refine rle fun i hi=>?_
    --> i : ℕ;  hi : i < 24000  ⊢ ∫ (x : ℝ) in R i..R (i + 1), x ^ 2 * a j x ^ 2 ≤ …
    have p:=h.fR.2.2.2 i hi; have p0:=Rp h i hi.le
    --> p : R i < R (i + 1);  p0 : 0 < R i
    refine (intervalIntegral.integral_mono_on p.le (I _ _) intervalIntegrable_const fun r m=>?_).trans_eq (intervalIntegral.integral_const _)
    --> r : ℝ;  m : r ∈ Set.Icc (R i) (R (i + 1))
    --> ⊢ r ^ 2 * a j r ^ 2 ≤ max (LL A i j ^ 2) (LL A (i + 1) j ^ 2) / R i ^ 2
    have e:=(l j hj).2.2.2 i hi r m.1 m.2
    --> e : (fun r => r ^ 2 * a j r) r = L 0 A i j + (r - R i) / (R (i + 1) - R i) * (L 0 A (i + 1) j - L 0 A i j)
    have s:0≤(r-R i)/(R (i+1)-R i):=div_nonneg (by linarith [m.1]) (by linarith)
    have s':0≤1-(r-R i)/(R (i+1)-R i):=sub_nonneg.2 ((div_le_one (by linarith)).2 (by linarith [m.2]))
    generalize (r-R i)/(R (i+1)-R i)=t at s s' e
    --> t : ℝ;  s : 0 ≤ t;  s' : 0 ≤ 1 - t
    --> e : (fun r => r ^ 2 * a j r) r = L 0 A i j + t * (L 0 A (i + 1) j - L 0 A i j)
    simp only [L,if_true] at e
    --> e : r ^ 2 * a j r = LL A i j + t * (LL A (i + 1) j - LL A i j)
    rw [le_div_iff₀ (by positivity)]
    --> ⊢ r ^ 2 * a j r ^ 2 * R i ^ 2 ≤ max (LL A i j ^ 2) (LL A (i + 1) j ^ 2)
    calc _≤ r^2*a j r^2*r^2 := by gcongr; /-> ⊢ R i ≤ r -/ exact m.1
      _=(r^2*a j r)^2 := by ring
      _≤_ := by rw [e]; /-> ⊢ (LL A i j + t * (LL A (i + 1) j - LL A i j)) ^ 2 ≤ max (LL A i j ^ 2) (LL A (i + 1) j ^ 2) -/ linear_combination (1-t)*le_max_left (LL A i j^2) (LL A (i+1) j^2)+t*le_max_right (LL A i j^2) (LL A (i+1) j^2)+mul_nonneg (mul_nonneg s s') (sq_nonneg (LL A i j-LL A (i+1) j))
  --> f : Space → ℝ;  d : ContDiff ℝ 1 f;  s : HasCompactSupport f
  --> ⊢ ∃ c, … ∧ 0 ≤ c + (∑ j ∈ range 2, (∫ (x : Space), (fun j x => a j ‖x‖) j x * f x) ^ 2) / (4 * π)
  have cf:=d.continuous; have cg:=gsc d
  --> cf : Continuous f;  cg : Continuous (gs f)
  have sg:HasCompactSupport (gs f):=(s.fderiv ℝ).comp_left (g:=fun l:Space→L[ℝ]ℝ=>∑k,l (EuclideanSpace.single k 1)^2) (by simp)
  have I:Integrable (fun x=>rp 0 A ‖x‖/2*gs f x+(YY A ‖x‖-ZZ A*vv ‖x‖)*f x^2) := by
    refine Integrable.add (Continuous.integrable_of_hasCompactSupport (by fun_prop) sg.mul_left) ?_
    --> ⊢ Integrable (fun x => (YY A ‖x‖ - ZZ A * vv ‖x‖) * f x ^ 2) volume
    simp only [sub_mul]
    --> ⊢ Integrable (fun x => YY A ‖x‖ * f x ^ 2 - ZZ A * vv ‖x‖ * f x ^ 2) volume
    exact Integrable.sub (Continuous.integrable_of_hasCompactSupport (by fun_prop) (csq s).mul_left) (imc (vI.const_mul _) (by fun_prop) (csq s))
  refine ⟨_,.of I,?_⟩
  --> ⊢ 0 ≤ (∫ (x : Space), …) + …
  rw [sum_range_succ,sum_range_one]
  --> ⊢ 0 ≤ … + ((∫ (x : Space), (fun j x => a j ‖x‖) 0 x * f x) ^ 2 + (∫ (x : Space), (fun j x => a j ‖x‖) 1 x * f x) ^ 2) / (4 * π)
  have e (r) (p:0< r):ww A r=r^2*(YY A r-ZZ A*vv r) := by unfold ww vv; /-> ⊢ r ^ 2 * YY A r - ZZ A * (r * rexp (-0.25 * r)) = r ^ 2 * (YY A r - ZZ A * (rexp (-0.25 * r) / r)) -/ field_simp
  refine atom (crp 0 A) (cww A) (c 0 two_pos) (c 1 one_lt_two) (rpn h hA two_pos) e (fun r p=>?_) (t 0 two_pos) (t 1 one_lt_two) (fun g u d c=>?_) (fun g u d c=>?_) d s I
  --> r : ℝ;  p : 30 < r  ⊢ 0 ≤ ww A r
  · rw [e r (by linarith)]; apply mul_nonneg (sq_nonneg _)
    --> ⊢ 0 ≤ YY A r - ZZ A * vv r
    have:=Zp h hA
    --> this : 0 < ZZ A
    linear_combination Yn h hA r+ZZ A*((vanti (by norm_num) p.le).trans h.fR.2.2.1)
  --> g u : ℝ → ℝ;  d : ∀ (r : ℝ), HasDerivAt g (u r) r;  c : Continuous u
  --> ⊢ 0 ≤ (∫ (r : ℝ) in 0..30, r ^ 2 * rp 0 A r / 2 * u r ^ 2 + ww A r * g r ^ 2) + (∫ (r : ℝ) in 0..30, r ^ 2 * a 0 r * g r) ^ 2 + (∫ (r : ℝ) in 0..30, r ^ 2 * a 1 r * g r) ^ 2
  · simpa [add_assoc] using radial h hA two_pos (l 0 two_pos) (l 1 one_lt_two) g u d c
  --> g u : ℝ → ℝ;  d : ∀ (r : ℝ), HasDerivAt g (u r) r;  c : Continuous u
  --> ⊢ 0 ≤ ∫ (r : ℝ) in 0..30, r ^ 2 * rp 0 A r / 2 * u r ^ 2 + (ww A r + rp 0 A r) * g r ^ 2
  · have z (j):IL 1 A j fun _=>0:=⟨continuous_const,by simp [L]⟩
    --> z : ∀ (j : ℕ), IL 1 A j fun x => 0
    simpa using radial h hA one_lt_two (z 0) (z 1) g u d c
end
lemma cell (x:ℝ) : ∃m<16000,∀a:ℕ,1≤ a ∧ a<16000→∀w,w=10 ∨ w=40→(dd a w (m/w):ℝ)^2≤(1000*x+8000-a)^2 := by
  refine ⟨min 15999 ⌊1000*x+8000⌋.toNat,by omega,fun a h w k=>?_⟩
  --> a : ℕ;  h : 1 ≤ a ∧ a < 16000;  w : ℕ;  k : w = 10 ∨ w = 40
  --> ⊢ ↑(dd a w (min 15999 ⌊1000 * x + 8000⌋.toNat / w)) ^ 2 ≤ (1000 * x + 8000 - ↑a) ^ 2
  have p:=Int.floor_le (1000*x+8000); have q:=Int.lt_floor_add_one (1000*x+8000)
  --> p : ↑⌊1000 * x + 8000⌋ ≤ 1000 * x + 8000;  q : 1000 * x + 8000 < ↑⌊1000 * x + 8000⌋ + 1
  generalize ⌊1000*x+8000⌋=n at *
  --> n : ℤ;  p : ↑n ≤ 1000 * x + 8000;  q : 1000 * x + 8000 < ↑n + 1
  --> ⊢ ↑(dd a w (min 15999 n.toNat / w)) ^ 2 ≤ (1000 * x + 8000 - ↑a) ^ 2
  generalize e:dd a w _=d
  --> d : ℕ;  e : dd a w (min 15999 n.toNat / w) = d  ⊢ ↑d ^ 2 ≤ (1000 * x + 8000 - ↑a) ^ 2
  have:d=0 ∨ (d:ℤ)≤ n-a ∨ (d:ℤ)≤ a-n-1 := by unfold dd at e; /-> e : w * (min 15999 n.toNat / w) - a + (a - (w * (min 15999 n.toNat / w) + w)) = d -/ rcases k with rfl|rfl <;> omega
  have z:(0:ℝ)≤ d:=by positivity
  rcases this with t|t|t
  --> t : d = 0
  · simp [t,sq_nonneg]
  --> t : ↑d ≤ n - ↑a
  all_goals (rify at t; nlinarith)
lemma part (h:Facts) {q} (hq:q<2) (x:Space) : ∑A∈range 13,rp q A ‖x-pt (X A)‖≤ top q/100000000 := by
  obtain ⟨i,hi,a⟩:=cell (x 0); obtain ⟨j,hj,b⟩:=cell (x 1); obtain ⟨k,hk,c⟩:=cell (x 2)
  --> i : ℕ;  hi : i < 16000
  --> a : ∀ (a : ℕ), 1 ≤ a ∧ a < 16000 → ∀ (w : ℕ), w = 10 ∨ w = 40 → ↑(dd a w (i / w)) ^ 2 ≤ (1000 * x.ofLp 0 + 8000 - ↑a) ^ 2
  --> j : ℕ;  hj : j < 16000
  --> b : ∀ (a : ℕ), 1 ≤ a ∧ a < 16000 → ∀ (w : ℕ), w = 10 ∨ w = 40 → ↑(dd a w (j / w)) ^ 2 ≤ (1000 * x.ofLp 1 + 8000 - ↑a) ^ 2
  --> k : ℕ;  hk : k < 16000
  --> c : ∀ (a : ℕ), 1 ≤ a ∧ a < 16000 → ∀ (w : ℕ), w = 10 ∨ w = 40 → ↑(dd a w (k / w)) ^ 2 ≤ (1000 * x.ofLp 2 + 8000 - ↑a) ^ 2
  obtain ⟨w,e,l⟩:∃w,(w=10 ∨ w=40) ∧ Numerics.box q w (i/w) (j/w) (k/w)≤ top q := by
    rcases h.fb q hq (i/40) (by omega) (j/40) (by omega) (k/40) (by omega) with t|t
    --> t : Numerics.box q 40 (i / 40) (j / 40) (k / 40) ≤ top q
    · exact ⟨40,.inr rfl,t⟩
    --> t : ∀ a < 4, ∀ b < 4, ∀ c < 4, Numerics.box q 10 (4 * (i / 40) + a) (4 * (j / 40) + b) (4 * (k / 40) + c) ≤ top q
    · have e (i:ℕ):4*(i/40)+i/10%4=i/10 := by omega
      exact ⟨10,.inl rfl,by simpa only [e] using t (i/10%4) (by omega) (j/10%4) (by omega) (k/10%4) (by omega)⟩
  rw [le_div_iff₀' (by norm_num),mul_sum]
  --> ⊢ ∑ i ∈ range 13, 100000000 * rp q i ‖x - pt (X i)‖ ≤ ↑(top q)
  refine le_trans ?_ (Nat.cast_le.2 l)
  --> ⊢ ∑ i ∈ range 13, 100000000 * rp q i ‖x - pt (X i)‖ ≤ ↑(Numerics.box q w (i / w) (j / w) (k / w))
  rw [Numerics.box,Nat.cast_sum]
  --> ⊢ … ≤ ∑ x ∈ range 13, ↑(TU q x (min 6000 ((dd (XI x 0) w (i / w) ^ 2 + dd (XI x 1) w (j / w) ^ 2 + dd (XI x 2) w (k / w) ^ 2) / 5000)))
  refine rle fun A hA=>le_trans (mul_le_mul_of_nonneg_left (rpa h hA hq ?_) (by norm_num)) (h.ft q hq A hA _ (by omega))
  --> A : ℕ;  hA : A < 13
  --> ⊢ √(↑(min 6000 ((dd (XI A 0) w (i / w) ^ 2 + dd (XI A 1) w (j / w) ^ 2 + dd (XI A 2) w (k / w) ^ 2) / 5000)) / 200) ≤ ‖x - pt (X A)‖
  have t (n:ℕ):((min 6000 (n/5000):ℕ):ℝ)/200≤ n/1000000 := by
    have:((min 6000 (n/5000):ℕ):ℝ)*5000≤ n := by exact_mod_cast (by omega:min 6000 (n/5000)*5000≤ n)
    linarith
  refine sqrt_le_iff.2 ⟨norm_nonneg _,(t _).trans ?_⟩
  --> ⊢ ↑… / 1000000 ≤ ‖x - pt (X A)‖ ^ 2
  have f:=h.fx.2 A hA
  --> f : ∀ c < 3, 1 ≤ XI A c ∧ XI A c < 16000
  simp [ns,pt,X]
  --> ⊢ (↑(dd (XI A 0) w (i / w)) ^ 2 + ↑(dd (XI A 1) w (j / w)) ^ 2 + ↑(dd (XI A 2) w (k / w)) ^ 2) / 1000000 ≤ (x.ofLp 0 - (↑(XI A 0) - 8000) / 1000) ^ 2 + (x.ofLp 1 - (↑(XI A 1) - 8000) / 1000) ^ 2 + (x.ofLp 2 - (↑(XI A 2) - 8000) / 1000) ^ 2
  linarith [a _ (f 0 (by omega)) w e,b _ (f 1 (by omega)) w e,c _ (f 2 (by omega)) w e]
def kap : ℝ := top 1/100000000+∑A∈range 13,ZZ A*0.0000185
def Ut (x:Space) := ∑A∈range 13,UU A ‖x-pt (X A)‖
def Vn (x:Space) := ∑A∈range 13,ZZ A*vv ‖x-pt (X A)‖
lemma onebody (h:Facts) : ∃φ:ℕ→ℕ→ Space→ℝ,(∀A<13,∀j<2,Continuous (φ A j) ∧ HasCompactSupport (φ A j) ∧ ∫x,φ A j x^2≤4*π*nl A j) ∧ ∀f,ContDiff ℝ 1 f→ HasCompactSupport f→ Integrable (fun x=>gs f x/2+(kap+Ut x-Vn x)*f x^2)→
    0≤(∫x,(gs f x/2+(kap+Ut x-Vn x)*f x^2))+(4*π)⁻¹*∑A∈range 13,∑j∈range 2,(∫x,φ A j x*f x)^2 := by
  choose! φ a b using fun A hA=>atomA h (A:=A) hA
  --> φ : ℕ → ℕ → Space → ℝ
  --> a : ∀ A < 13, ∀ j < 2, Continuous (φ A j) ∧ HasCompactSupport (φ A j) ∧ ∫ (x : Space), φ A j x ^ 2 ≤ 4 * π * nl A j
  --> b : ∀ A < 13, ∀ (f : Space → ℝ), ContDiff ℝ 1 f → HasCompactSupport f → ∃ c, HI (fun x => rp 0 A ‖x‖ / 2 * gs f x + (YY A ‖x‖ - ZZ A * vv ‖x‖) * f x ^ 2) c ∧ 0 ≤ c + (∑ j ∈ range 2, (∫ (x : Space), φ A j x * f x) ^ 2) / (4 * π)
  refine ⟨fun A j x=>φ A j (x-pt (X A)),fun A hA j hj=>?_,fun f d s I=>?_⟩
  --> A : ℕ;  hA : A < 13;  j : ℕ;  hj : j < 2
  --> ⊢ Continuous ((fun A j x => φ A j (x - pt (X A))) A j) ∧ HasCompactSupport ((fun A j x => φ A j (x - pt (X A))) A j) ∧ ∫ (x : Space), (fun A j x => φ A j (x - pt (X A))) A j x ^ 2 ≤ 4 * π * nl A j
  · obtain ⟨c,s,l⟩:=a A hA j hj
    --> c : Continuous (φ A j);  s : HasCompactSupport (φ A j)
    --> l : ∫ (x : Space), φ A j x ^ 2 ≤ 4 * π * nl A j
    exact ⟨by fun_prop,s.comp_homeomorph (Homeomorph.subRight _),(integral_sub_right_eq_self (fun x=>φ A j x^2) _).trans_le l⟩
  --> f : Space → ℝ;  d : ContDiff ℝ 1 f;  s : HasCompactSupport f
  --> I : Integrable (fun x => gs f x / 2 + (kap + Ut x - Vn x) * f x ^ 2) volume
  --> ⊢ 0 ≤ … + (4 * π)⁻¹ * ∑ A ∈ range 13, ∑ j ∈ range 2, (∫ (x : Space), (fun A j x => φ A j (x - pt (X A))) A j x * f x) ^ 2
  have E (A) (hA:A<13):∃c,HI (fun x=>rp 0 A ‖x-pt (X A)‖/2*gs f x+(YY A ‖x-pt (X A)‖-ZZ A*vv ‖x-pt (X A)‖)*f x^2) c ∧ 0≤ c+(∑j∈range 2,(∫x,φ A j (x-pt (X A))*f x)^2)/(4*π) := by
    generalize pt (X A)=p
    --> p : Space
    --> ⊢ ∃ c, HI (fun x => rp 0 A ‖x - p‖ / 2 * gs f x + (YY A ‖x - p‖ - ZZ A * vv ‖x - p‖) * f x ^ 2) c ∧ 0 ≤ c + (∑ j ∈ range 2, (∫ (x : Space), φ A j (x - p) * f x) ^ 2) / (4 * π)
    obtain ⟨c,k,l⟩:=b A hA (fun x=>f (x+p)) (by fun_prop) (s.comp_homeomorph (Homeomorph.addRight p))
    --> c : ℝ
    --> k : HI (fun x => rp 0 A ‖x‖ / 2 * gs (fun x => f (x + p)) x + (YY A ‖x‖ - ZZ A * vv ‖x‖) * f (x + p) ^ 2) c
    --> l : 0 ≤ c + (∑ j ∈ range 2, (∫ (x : Space), φ A j x * f (x + p)) ^ 2) / (4 * π)
    refine ⟨c,HI.cg ⟨k.1.comp_sub_right p,(integral_sub_right_eq_self (fun x=>rp 0 A ‖x‖/2*gs (fun x=>f (x+p)) x+(YY A ‖x‖-ZZ A*vv ‖x‖)*f (x+p)^2) p).trans k.2⟩ (fun x=>by simp [gs,fderiv_comp_add_right]) rfl,?_⟩
    --> ⊢ 0 ≤ c + (∑ j ∈ range 2, (∫ (x : Space), φ A j (x - p) * f x) ^ 2) / (4 * π)
    have e (j):=integral_sub_right_eq_self (μ:=volume) (fun x=>φ A j x*f (x+p)) p
    --> e : ∀ (j : ℕ), ∫ (x : Space), φ A j (x - p) * f (x - p + p) = ∫ (x : Space), φ A j x * f (x + p)
    simp only [sub_add_cancel] at e; /-> e : ∀ (j : ℕ), ∫ (x : Space), φ A j (x - p) * f x = ∫ (x : Space), φ A j x * f (x + p) -/ simpa only [e] using l
  choose! c k l using E
  --> c : ℕ → ℝ
  --> k : ∀ A < 13, HI (fun x => rp 0 A ‖x - pt (X A)‖ / 2 * gs f x + (YY A ‖x - pt (X A)‖ - ZZ A * vv ‖x - pt (X A)‖) * f x ^ 2) (c A)
  --> l : ∀ A < 13, 0 ≤ c A + (∑ j ∈ range 2, (∫ (x : Space), φ A j (x - pt (X A)) * f x) ^ 2) / (4 * π)
  have p:=(HI.rs 13 k).le (.of I) fun x=>by
    --> x : Space
    --> ⊢ ∑ i ∈ range 13, (rp 0 i ‖x - pt (X i)‖ / 2 * gs f x + (YY i ‖x - pt (X i)‖ - ZZ i * vv ‖x - pt (X i)‖) * f x ^ 2) ≤ …
    have p:=part h two_pos x; have q:=part h one_lt_two x; have:=gsn f x
    --> p : ∑ A ∈ range 13, rp 0 A ‖x - pt (X A)‖ ≤ ↑(top 0) / 100000000
    --> q : ∑ A ∈ range 13, rp 1 A ‖x - pt (X A)‖ ≤ ↑(top 1) / 100000000;  this : 0 ≤ gs f x
    rw [h.fx.1] at p; push_cast at p
    --> p : ∑ A ∈ range 13, rp 0 A ‖x - pt (X A)‖ ≤ 100000000 / 100000000
    simp only [YY,kap,Ut,Vn,sum_add_distrib,sum_sub_distrib,←sum_mul,←sum_div]
    --> ⊢ (∑ i ∈ range 13, rp 0 i ‖x - pt (X i)‖) / 2 * gs f x + (∑ x_1 ∈ range 13, rp 1 x_1 ‖x - pt (X x_1)‖ + ∑ x_1 ∈ range 13, UU x_1 ‖x - pt (X x_1)‖ + (∑ i ∈ range 13, ZZ i) * 185e-7 - ∑ x_1 ∈ range 13, ZZ x_1 * vv ‖x - pt (X x_1)‖) * f x ^ 2 ≤ gs f x / 2 + (↑(top 1) / 100000000 + (∑ i ∈ range 13, ZZ i) * 185e-7 + ∑ x_1 ∈ range 13, UU x_1 ‖x - pt (X x_1)‖ - ∑ x_1 ∈ range 13, ZZ x_1 * vv ‖x - pt (X x_1)‖) * f x ^ 2
    linear_combination (gs f x/2)*p+f x^2*q
  --> p : ∑ i ∈ range 13, c i ≤ ∫ (x : Space), gs f x / 2 + (kap + Ut x - Vn x) * f x ^ 2
  have q:=rle l
  --> q : ∑ i ∈ range 13, 0 ≤ ∑ i ∈ range 13, (c i + (∑ j ∈ range 2, (∫ (x : Space), φ i j (x - pt (X i)) * f x) ^ 2) / (4 * π))
  simp only [sum_const_zero,sum_add_distrib,←sum_div] at q
  --> q : 0 ≤ ∑ x ∈ range 13, c x + (∑ i ∈ range 13, ∑ j ∈ range 2, …) / (4 * π)
  linear_combination p+q
abbrev Pm := Equiv.Perm (Fin 44)
def HH : Finset Pm := open Classical in (Set.toFinite {σ:Pm|∀i,((σ i).val<22 ↔ i.val<22)}).toFinset
lemma mH {σ} : σ∈HH ↔ ∀i,((σ i).val<22 ↔ i.val<22) := Set.Finite.mem_toFinset _
attribute [irreducible] HH
def sg (σ:Pm) : ℝ := ((Equiv.Perm.sign σ:ℤˣ):ℤ)
lemma sg2 (σ) : sg σ*sg σ=1 := by unfold sg; rcases Int.units_eq_one_or (Equiv.Perm.sign σ) with h|h <;> simp [h]
lemma sgs (σ) {i j} (n:i≠j) : sg (σ*Equiv.swap i j)= -sg σ := by simp [sg,n]
lemma mHs {σ} (m:σ∈HH) (i j) : σ*Equiv.swap i j∈HH ↔ (i.val<22 ↔ j.val<22) := by
  rw [mH] at *; simp only [Equiv.Perm.mul_apply,m]
  exact ⟨fun h=>by simpa using h j,fun h k=>by grind⟩
def dl (a b:Fin 44) : ℝ := if a.val%22=b.val%22 then 1 else 0
lemma dl0 {σ τ} (a:σ∈HH) (b:τ∈HH) {k} (n:τ k≠σ k) : dl (σ k) (τ k)=0 := by
  have:=mH.1 a k; have:=mH.1 b k; /-> this✝ : ↑(σ k) < 22 ↔ ↑k < 22;  this : ↑(τ k) < 22 ↔ ↑k < 22 -/ exact if_neg (by omega)
lemma ptwo (σ τ:Pm) (i j) (h:∀k,¬(k=i ∨ k=j)→τ k=σ k) : τ=σ ∨ τ=σ*Equiv.swap i j := by
  have p (l) (m:l=i ∨ l=j):τ l=σ i ∨ τ l=σ j := by
    obtain ⟨k,e⟩:=σ.surjective (τ l); have:=h k; have:=@Equiv.injective _ _ τ k l; /-> k : Fin 44;  e : σ k = τ l;  this✝ : ¬(k = i ∨ k = j) → τ k = σ k;  this : τ k = τ l → k = l -/ grind
  have a:=p i (.inl rfl); have b:=p j (.inr rfl); have:=@Equiv.injective _ _ τ i j
  --> a : τ i = σ i ∨ τ i = σ j;  b : τ j = σ i ∨ τ j = σ j;  this : τ i = τ j → i = j
  by_cases e:τ i=σ i
  --> e : τ i = σ i
  · left; refine Equiv.ext fun k=>?_; have:=h k; /-> k : Fin 44;  this : ¬(k = i ∨ k = j) → τ k = σ k  ⊢ τ k = σ k -/ grind
  --> e : ¬τ i = σ i
  · right; refine Equiv.ext fun k=>?_; have:=h k; rw [Equiv.Perm.mul_apply,Equiv.swap_apply_def]; /-> k : Fin 44;  this : ¬(k = i ∨ k = j) → τ k = σ k  ⊢ τ k = σ (if k = i then j else if k = j then i else k) -/ grind
lemma sc1 {σ} (m:σ∈HH) (i) (f:Pm→ℝ) : ∑τ∈HH,sg σ*sg τ*(f τ*∏k∈univ.erase i,dl (σ k) (τ k))=f σ := by
  rw [sum_eq_single_of_mem σ m]; /-> ⊢ sg σ * sg σ * (f σ * ∏ k ∈ univ.erase i, dl (σ k) (σ k)) = f σ -/ simp [sg2,dl]
  --> ⊢ ∀ b ∈ HH, b ≠ σ → sg σ * sg b * (f b * ∏ k ∈ univ.erase i, dl (σ k) (b k)) = 0
  intro τ t n
  --> τ : Pm;  t : τ ∈ HH;  n : τ ≠ σ  ⊢ sg σ * sg τ * (f τ * ∏ k ∈ univ.erase i, dl (σ k) (τ k)) = 0
  obtain ⟨k,a,b⟩:∃k,k≠i ∧ τ k≠σ k := by
    by_contra! c; /-> c : ∀ (k : Fin 44), k ≠ i → τ k = σ k  ⊢ False -/ exact n ((ptwo σ τ i i (by simpa using c)).elim id fun e=>by rw [e,Equiv.swap_self]; /-> e : τ = σ * Equiv.swap i i  ⊢ σ * Equiv.refl (Fin 44) = σ -/ rfl)
  rw [prod_eq_zero (i:=k) (by simpa) (dl0 m t b)]; /-> ⊢ sg σ * sg τ * (f τ * 0) = 0 -/ simp
lemma sc2 {σ} (m:σ∈HH) {i j} (n:i≠j) (f:Pm→ℝ) : ∑τ∈HH,sg σ*sg τ*(f τ*∏k,if k=i ∨ k=j then 1 else dl (σ k) (τ k))=f σ-if (i.val<22 ↔ j.val<22) then f (σ*Equiv.swap i j) else 0 := by
  have ne:σ*Equiv.swap i j≠σ := by simp [n]
  rw [sum_congr rfl (g:=fun τ=>(if τ=σ then f τ else 0)-if τ=σ*Equiv.swap i j then f τ else 0)]
  --> ⊢ ∑ τ ∈ HH, ((if τ = σ then f τ else 0) - if τ = σ * Equiv.swap i j then f τ else 0) = …
  · simp only [sum_sub_distrib,sum_ite_eq',m,mHs m,if_true]
  --> ⊢ ∀ x ∈ HH, sg σ * sg x * (f x * ∏ k, if k = i ∨ k = j then 1 else dl (σ k) (x k)) = (if x = σ then f x else 0) - if x = σ * Equiv.swap i j then f x else 0
  intro τ t
  --> τ : Pm;  t : τ ∈ HH
  --> ⊢ sg σ * sg τ * (f τ * ∏ k, if k = i ∨ k = j then 1 else dl (σ k) (τ k)) = (if τ = σ then f τ else 0) - if τ = σ * Equiv.swap i j then f τ else 0
  by_cases a:τ=σ
  --> a : τ = σ
  · subst a; rw [if_neg ne.symm]; /-> m : τ ∈ HH;  ne : τ * Equiv.swap i j ≠ τ  ⊢ sg τ * sg τ * (f τ * ∏ k, if k = i ∨ k = j then 1 else dl (τ k) (τ k)) = (if τ = τ then f τ else 0) - 0 -/ simp [sg2,dl]
  --> a : ¬τ = σ
  by_cases b:τ=σ*Equiv.swap i j
  --> b : τ = σ * Equiv.swap i j
  · rw [if_neg a,if_pos b,b,prod_eq_one,sgs σ n]; /-> ⊢ sg σ * -sg σ * (f (σ * Equiv.swap i j) * 1) = 0 - f (σ * Equiv.swap i j) -/ simp [sg2]
    --> ⊢ ∀ x ∈ univ, (if x = i ∨ x = j then 1 else dl (σ x) ((σ * Equiv.swap i j) x)) = 1
    intro k _; split_ifs with c; /-> k : Fin 44;  a✝ : k ∈ univ;  c : k = i ∨ k = j  ⊢ 1 = 1 -/ rfl
    --> k : Fin 44;  a✝ : k ∈ univ;  c : ¬(k = i ∨ k = j)  ⊢ dl (σ k) ((σ * Equiv.swap i j) k) = 1
    simp [Equiv.swap_apply_of_ne_of_ne (not_or.1 c).1 (not_or.1 c).2,dl]
  --> b : ¬τ = σ * Equiv.swap i j
  obtain ⟨k,c⟩:=not_forall.1 (mt (ptwo σ τ i j) (not_or.2 ⟨a,b⟩))
  --> k : Fin 44;  c : ¬(¬(k = i ∨ k = j) → τ k = σ k)
  rw [Classical.not_imp] at c
  --> c : ¬(k = i ∨ k = j) ∧ ¬τ k = σ k
  rw [prod_eq_zero (mem_univ k) (by rw [if_neg c.1,dl0 m t c.2])]; /-> ⊢ sg σ * sg τ * (f τ * 0) = (if τ = σ then f τ else 0) - if τ = σ * Equiv.swap i j then f τ else 0 -/ simp [a,b]
lemma s44 (f:ℕ→ℝ) : ∑i:Fin 44,f i=∑i∈range 22,(f i+f (22+i)) := by rw [←sum_range,sum_range_add f 22 22,sum_add_distrib]
lemma sH (f:ℕ→ℝ) : ∑i,∑σ∈HH,f ((σ i).val%22)=HH.card*(2*∑a∈range 22,f a) := by
  rw [sum_comm,←nsmul_eq_mul,←sum_const]; refine sum_congr rfl fun σ _=>?_
  --> σ : Pm;  x✝ : σ ∈ HH  ⊢ ∑ x, f (↑(σ x) % 22) = 2 * ∑ a ∈ range 22, f a
  rw [Equiv.sum_comp σ (fun i=>f (i.val%22)),s44 (fun i=>f (i%22)),mul_sum]
  --> ⊢ ∑ i ∈ range 22, (f (i % 22) + f ((22 + i) % 22)) = ∑ i ∈ range 22, 2 * f i
  exact sum_congr rfl fun i m=>by simp [Nat.mod_eq_of_lt (mem_range.1 m),two_mul]
def pd (f:Space→ℝ) (k:Fin 3) (x) := fderiv ℝ f x (EuclideanSpace.single k 1)
def g2 (φ:ℕ→ Space→ℝ) (a b c d) := ∫p:Space×Space,vv ‖p.1-p.2‖*(φ a p.1*φ b p.1)*(φ c p.2*φ d p.2)
lemma slater (h:Facts) (φ:ℕ→ Space→ℝ) (d:∀a,ContDiff ℝ (⊤:ℕ∞) (φ a)) (ni:∀a b,Ni fun x=>φ a x*φ b x) (o:∀a<22,∀b<22,∫x,φ a x*φ b x=if a=b then 1 else 0)
    (ki:∀a b k,Integrable fun x=>pd (φ a) k x*pd (φ b) k x) {B}
    (l:EN+(∑k,∑a∈range 22,∫x,pd (φ a) k x*pd (φ a) k x)-2*(∑A∈range 13,ZZ A*∑a∈range 22,∫x,vv ‖x-pt (X A)‖*(φ a x*φ a x))+(∑a∈range 22,∑b∈range 22,(2*g2 φ a a b b-g2 φ a b b a))< B) : ∃f,Sy.IsState f ∧ Sy.energy f< B := by
  let f:=fun a:Fin 44=>φ (a.val%22)
  let ψ:=fun x:Cf 44=>∑σ∈HH,sg σ*∏k,f (σ k) (x k)
  have O (σ τ:Pm) (k):HI (fun x=>f (σ k) x*f (τ k) x) (dl (σ k) (τ k)):=⟨(ni _ _).i,o _ (by omega) _ (by omega)⟩
  have sq' (w x):w*ψ x^2=∑σ∈HH,∑τ∈HH,sg σ*sg τ*(w*∏k,f (σ k) (x k)*f (τ k) (x k)) := by
    rw [sq,ssm]; simp only [mul_sum,prod_mul_distrib]; /-> ⊢ ∑ x_1 ∈ HH, ∑ i ∈ HH, w * (sg x_1 * sg i * ((∏ k, f (x_1 k) (x k)) * ∏ k, f (i k) (x k))) = ∑ x_1 ∈ HH, ∑ x_2 ∈ HH, sg x_1 * sg x_2 * (w * ((∏ x_3, f (x_1 x_3) (x x_3)) * ∏ x_3, f (x_2 x_3) (x x_3))) -/ sr
  have one (i) {g:Fin 44→ Fin 44→ Space→ℝ} (I:∀a b,Integrable (g a b)):=HI.sum HH fun σ m=>(HI.sum HH fun τ _=>(oneI (O σ τ) i (.of (I (σ i) (τ i)))).mul (sg σ*sg τ)).cg (fun _=>rfl) (sc1 m i _).symm
  --> one : ∀ (i : Fin 44) {g : Fin 44 → Fin 44 → Space → ℝ}, (∀ (a b : Fin 44), Integrable (g a b) volume) → HI (fun x => ∑ i_1 ∈ HH, ∑ i_2 ∈ HH, sg i_1 * sg i_2 * (g (i_1 i) (i_2 i) (x i) * ∏ k ∈ univ.erase i, f (i_1 k) (x k) * f (i_2 k) (x k))) (∑ i_1 ∈ HH, ∫ (x : Space), g (i_1 i) (i_1 i) x)
  have W (i) {w:Space→ℝ} (I:∀a b,Integrable fun x=>w x*(f a x*f b x)):HI (fun x=>w (x i)*ψ x^2) (∑σ∈HH,∫x,w x*(f (σ i) x*f (σ i) x)):=(one i I).cg (fun x=>by
    --> i : Fin 44;  w : Space → ℝ;  I : ∀ (a b : Fin 44), Integrable (fun x => w x * (f a x * f b x)) volume
    --> x : Cf 44
    --> ⊢ w (x i) * ψ x ^ 2 = ∑ i_1 ∈ HH, ∑ i_2 ∈ HH, sg i_1 * sg i_2 * (w (x i) * (f (i_1 i) (x i) * f (i_2 i) (x i)) * ∏ k ∈ univ.erase i, f (i_1 k) (x k) * f (i_2 k) (x k))
    rw [sq']; simp only [←mul_prod_erase univ _ (mem_univ i),mul_assoc]) rfl
  have N:HI (fun x=>ψ x^2) HH.card:=(W 0 (w:=fun _=>1) fun a b=>(ni _ _).i.const_mul 1).cg (by simp) (by simp [(O _ _ _).2,dl])
  have K (i k):HI (fun x=>fderiv ℝ ψ x (ee i k)^2) (∑σ∈HH,∫x,pd (f (σ i)) k x*pd (f (σ i)) k x):=(one i (g:=fun a b x=>pd (f a) k x*pd (f b) k x) fun a b=>ki _ _ k).cg (fun x=>by
    --> i : Fin 44;  k : Fin 3;  x : Cf 44
    --> ⊢ (fderiv ℝ ψ x) (ee i k) ^ 2 = ∑ i_1 ∈ HH, ∑ i_2 ∈ HH, sg i_1 * sg i_2 * ((fun a b x => pd (f a) k x * pd (f b) k x) (i_1 i) (i_2 i) (x i) * ∏ k ∈ univ.erase i, f (i_1 k) (x k) * f (i_2 k) (x k))
    have D0 (a l):HasFDerivAt (fun x:Cf 44=>f a (x l)) ((fderiv ℝ (f a) (x l)).comp (ContinuousLinearMap.proj l)) x:=HasFDerivAt.comp x (g:=f a) ((d _).differentiable (by simp) _).hasFDerivAt (hasFDerivAt_apply l x)
    have D:HasFDerivAt ψ _ x:=HasFDerivAt.fun_sum (u:=HH) fun σ _=>(HasFDerivAt.finset_prod (u:=univ) fun l _=>D0 (σ l) l).const_mul (sg σ)
    --> D : HasFDerivAt ψ (∑ i ∈ HH, sg i • ∑ i_1, (∏ j ∈ univ.erase i_1, f (i j) (x j)) • fderiv ℝ (f (i i_1)) (x i_1) ∘SL ContinuousLinearMap.proj i_1) x
    have:fderiv ℝ ψ x (ee i k)=∑σ∈HH,sg σ*(pd (f (σ i)) k (x i)*∏l∈univ.erase i,f (σ l) (x l)) := by
      rw [D.fderiv,ContinuousLinearMap.sum_apply]; refine sum_congr rfl fun σ _=>?_
      --> σ : Pm;  x✝ : σ ∈ HH
      --> ⊢ (sg σ • ∑ i, (∏ j ∈ univ.erase i, f (σ j) (x j)) • fderiv ℝ (f (σ i)) (x i) ∘SL ContinuousLinearMap.proj i) (ee i k) = …
      rw [ContinuousLinearMap.smul_apply,ContinuousLinearMap.sum_apply,Fintype.sum_eq_single i fun j n=>by simp [ee,n]]
      --> ⊢ sg σ • ((∏ j ∈ univ.erase i, f (σ j) (x j)) • …) (ee i k) = …
      simp [ee,pd,mul_comm]
    rw [this,sq,ssm]; simp only [prod_mul_distrib]; sr) rfl
  let e:=fun a b:ℕ=>g2 φ (a%22) (a%22) (b%22) (b%22)-if (a<22 ↔ b<22) then g2 φ (a%22) (b%22) (b%22) (a%22) else 0
  have E (i j):HI (fun x=>vv ‖x i-x j‖*ψ x^2) (∑σ∈HH,e (σ i) (σ j)) := by
    by_cases n:i=j
    --> n : i = j
    · exact (N.mul 0).cg (by simp [n,vv]) (by simp [n,e])
    --> n : ¬i = j
    refine (HI.sum HH fun σ _=>HI.sum HH fun τ _=>(twoI (O σ τ) i j (Ne.symm n) (fun x y=>vv ‖x-y‖) (pairI (ni _ _) (ni _ _))).mul (sg σ*sg τ)).cg (fun x=>sq' _ x) (sum_congr rfl fun σ m=>?_)
    --> σ : Pm;  m : σ ∈ HH
    --> ⊢ e ↑(σ i) ↑(σ j) = ∑ i_1 ∈ HH, sg σ * sg i_1 * ((∫ (p : Space × Space), vv ‖p.1 - p.2‖ * (f (σ i) p.1 * f (i_1 i) p.1) * (f (σ j) p.2 * f (i_1 j) p.2)) * ∏ k, if k = i ∨ k = j then 1 else dl (σ k) (i_1 k))
    refine Eq.trans ?_ (sc2 m n _).symm
    --> ⊢ e ↑(σ i) ↑(σ j) = (∫ (p : Space × Space), vv ‖p.1 - p.2‖ * (f (σ i) p.1 * f (σ i) p.1) * (f (σ j) p.2 * f (σ j) p.2)) - if ↑i < 22 ↔ ↑j < 22 then ∫ (p : Space × Space), vv ‖p.1 - p.2‖ * (f (σ i) p.1 * f ((σ * Equiv.swap i j) i) p.1) * (f (σ j) p.2 * f ((σ * Equiv.swap i j) j) p.2) else 0
    simp only [e,g2,f,mH.1 m,Equiv.Perm.mul_apply,Equiv.swap_apply_left,Equiv.swap_apply_right]
  have E:=(HI.us fun i=>HI.us (E i)).cg (b:=HH.card*(2*∑a∈range 22,∑b∈range 22,(2*g2 φ a a b b-g2 φ a b b a))) (fun _=>rfl) (by
    --> ⊢ ↑(#HH) * (2 * ∑ a ∈ range 22, ∑ b ∈ range 22, (2 * g2 φ a a b b - g2 φ a b b a)) = ∑ i, ∑ i_1, ∑ σ ∈ HH, e ↑(σ i) ↑(σ i_1)
    simp only [sum_comm (t:=HH) (s:=(univ:Finset (Fin 44)))]
    --> ⊢ … = ∑ y ∈ HH, ∑ x, ∑ x_1, e ↑(y x) ↑(y x_1)
    rw [←nsmul_eq_mul,←sum_const]; refine sum_congr rfl fun σ _=>?_
    --> σ : Pm;  x✝ : σ ∈ HH
    --> ⊢ 2 * ∑ a ∈ range 22, ∑ b ∈ range 22, (2 * g2 φ a a b b - g2 φ a b b a) = ∑ x, ∑ x_1, e ↑(σ x) ↑(σ x_1)
    rw [Equiv.sum_comp σ (fun i=>∑j,e i (σ j)),s44 (fun i=>∑j,e i (σ j))]
    --> ⊢ … = ∑ i ∈ range 22, (∑ j, e i ↑(σ j) + ∑ j, e (22 + i) ↑(σ j))
    simp only [fun a=>(Equiv.sum_comp σ (fun j=>e a j)).trans (s44 (e a))]
    --> ⊢ … = ∑ x ∈ range 22, (∑ i ∈ range 22, (e x i + e x (22 + i)) + ∑ i ∈ range 22, (e (22 + x) i + e (22 + x) (22 + i)))
    simp only [mul_sum,←sum_add_distrib]
    --> ⊢ ∑ x ∈ range 22, ∑ i ∈ range 22, 2 * (2 * g2 φ x x i i - g2 φ x i i x) = ∑ x ∈ range 22, ∑ x_1 ∈ range 22, (e x x_1 + e x (22 + x_1) + (e (22 + x) x_1 + e (22 + x) (22 + x_1)))
    refine sum_congr rfl fun a m=>sum_congr rfl fun b n=>?_
    --> a : ℕ;  m : a ∈ range 22;  b : ℕ;  n : b ∈ range 22
    --> ⊢ 2 * (2 * g2 φ a a b b - g2 φ a b b a) = e a b + e a (22 + b) + (e (22 + a) b + e (22 + a) (22 + b))
    rw [mem_range] at m n; simp [e,m,n,Nat.mod_eq_of_lt]; /-> m : a < 22;  n : b < 22  ⊢ … = g2 φ a a b b - g2 φ a b b a + g2 φ a a b b + (g2 φ a a b b + (g2 φ a a b b - g2 φ a b b a)) -/ ring)
  --> E : HI (fun x => ∑ i, ∑ i_1, vv ‖x i - x i_1‖ * ψ x ^ 2) (↑(#HH) * (2 * ∑ a ∈ range 22, ∑ b ∈ range 22, (2 * g2 φ a a b b - g2 φ a b b a)))
  have V:=HI.rs 13 fun A _=>((HI.us fun i=>W i (w:=fun x=>vv ‖x-pt (X A)‖) fun a b=>(ni _ _).im (vI.comp_sub_right _)).cg (fun _=>rfl) (sH fun a=>∫x,vv ‖x-pt (X A)‖*(φ a x*φ a x)).symm).mul (ZZ A)
  --> V : HI (fun x => ∑ i ∈ range 13, ZZ i * ∑ i_1, vv ‖x i_1 - pt (X i)‖ * ψ x ^ 2) (∑ i ∈ range 13, ZZ i * (↑(#HH) * (2 * ∑ a ∈ range 22, ∫ (x : Space), vv ‖x - pt (X i)‖ * (φ a x * φ a x))))
  have np:(0:ℝ)< HH.card:=Nat.cast_pos.2 (card_pos.2 ⟨1,mH.2 (by simp)⟩)
  refine cutoff (ContDiff.sum fun σ _=>contDiff_const.mul (contDiff_prod fun k _=>(d _).comp (contDiff_apply ℝ Space k))) (fun i j n s x=>?_) N np ((((N.mul EN).add (E.mul (1/2))).sub V).cg (fun x=>?_) rfl) K ?_
  --> i j : Fin 44;  n : i ≠ j;  s : ↑i < 22 ↔ ↑j < 22;  x : Fin 44 → Space
  --> ⊢ (fun x => ∑ i ∈ HH, sg i * ∏ i_1, (φ (↑(i i_1) % 22) ∘ fun f => f i_1) x) (x ∘ ⇑(Equiv.swap i j)) = -(fun x => ∑ i ∈ HH, sg i * ∏ i_1, (φ (↑(i i_1) % 22) ∘ fun f => f i_1) x) x
  · simp only [ψ,←sum_neg_distrib]
    --> ⊢ ∑ i_1 ∈ HH, sg i_1 * ∏ i_2, (φ (↑(i_1 i_2) % 22) ∘ fun f => f i_2) (x ∘ ⇑(Equiv.swap i j)) = ∑ x_1 ∈ HH, -(sg x_1 * ∏ i, (φ (↑(x_1 i) % 22) ∘ fun f => f i) x)
    refine sum_nbij' (·*Equiv.swap i j) (·*Equiv.swap i j) (fun σ m=>(mHs m i j).2 s) (fun σ m=>(mHs m i j).2 s) (by simp) (by simp) fun σ _=>?_
    --> σ : Pm;  x✝ : σ ∈ HH
    --> ⊢ sg σ * ∏ i_1, (φ (↑(σ i_1) % 22) ∘ fun f => f i_1) (x ∘ ⇑(Equiv.swap i j)) = -(sg (σ * Equiv.swap i j) * ∏ i_1, (φ (↑((σ * Equiv.swap i j) i_1) % 22) ∘ fun f => f i_1) x)
    rw [sgs σ n,←Equiv.prod_comp (Equiv.swap i j)]; /-> ⊢ sg σ * ∏ i_1, (φ (↑(σ ((Equiv.swap i j) i_1)) % 22) ∘ fun f => f ((Equiv.swap i j) i_1)) (x ∘ ⇑(Equiv.swap i j)) = -(-sg σ * …) -/ simp
  --> x : Cf 44
  --> ⊢ Sy.potential x * (∑ i ∈ HH, sg i * ∏ i_1, (φ (↑(i i_1) % 22) ∘ fun f => f i_1) x) ^ 2 = EN * ψ x ^ 2 + 1 / 2 * ∑ i, ∑ i_1, vv ‖x i - x i_1‖ * ψ x ^ 2 - ∑ i ∈ range 13, ZZ i * ∑ i_1, vv ‖x i_1 - pt (X i)‖ * ψ x ^ 2
  · simp only [←sum_mul,←mul_assoc]
    --> ⊢ … = EN * ψ x ^ 2 + (1 / 2 * ∑ i, ∑ i_1, vv ‖x i - x i_1‖) * ψ x ^ 2 - (∑ i ∈ range 13, ZZ i * ∑ i_1, vv ‖x i_1 - pt (X i)‖) * ψ x ^ 2
    rw [potE h,tri _ (fun i j=>by rw [norm_sub_rev]),sum_comm (t:=range 13)]
    --> ⊢ (EN + ∑ i, ∑ j < i, vv ‖x i - x j‖ - ∑ y ∈ range 13, ∑ x_1, ZZ y * vv ‖x x_1 - pt (X y)‖) * … = EN * ψ x ^ 2 + 1 / 2 * (2 * ∑ i, ∑ j < i, vv ‖x i - x j‖ + ∑ i, vv ‖x i - x i‖) * ψ x ^ 2 - …
    simp only [←mul_sum,sub_self,norm_zero,show vv 0=0 by simp [vv],sum_const_zero,ψ,Function.comp_apply]; /-> ⊢ (EN + ∑ i, ∑ j < i, vv ‖x i - x j‖ - ∑ x_1 ∈ range 13, ZZ x_1 * ∑ i, vv ‖x i - pt (X x_1)‖) * (∑ x_1 ∈ HH, sg x_1 * ∏ x_2, φ (↑(x_1 x_2) % 22) (x x_2)) ^ 2 = EN * (∑ σ ∈ HH, sg σ * ∏ k, f (σ k) (x k)) ^ 2 + 1 / 2 * (2 * ∑ i, ∑ j < i, vv ‖x i - x j‖ + 0) * (∑ σ ∈ HH, sg σ * ∏ k, f (σ k) (x k)) ^ 2 - … * (∑ σ ∈ HH, sg σ * ∏ k, f (σ k) (x k)) ^ 2 -/ ring
  --> ⊢ (∑ i, ∑ k, 1 / 2 * ∑ σ ∈ HH, ∫ (x : Space), pd (f (σ i)) k x * pd (f (σ i)) k x) + (EN * ↑(#HH) + 1 / 2 * (↑(#HH) * (2 * ∑ a ∈ range 22, ∑ b ∈ range 22, (2 * g2 φ a a b b - g2 φ a b b a))) - ∑ i ∈ range 13, ZZ i * (↑(#HH) * (2 * ∑ a ∈ range 22, ∫ (x : Space), vv ‖x - pt (X i)‖ * (φ a x * φ a x)))) < ↑(#HH) * B
  · rw [sum_comm]
    --> ⊢ (∑ y, ∑ x, 1 / 2 * ∑ σ ∈ HH, ∫ (x_1 : Space), pd (f (σ x)) y x_1 * pd (f (σ x)) y x_1) + … < ↑(#HH) * B
    simp only [←mul_sum,f,fun k=>sH fun a=>∫x,pd (φ a) k x*pd (φ a) k x,mul_left_comm (ZZ _)]
    --> ⊢ 1 / 2 * (↑(#HH) * (2 * ∑ i, ∑ a ∈ range 22, ∫ (x : Space), pd (φ a) i x * pd (φ a) i x)) + (… - ↑(#HH) * (2 * ∑ i ∈ range 13, ZZ i * …)) < ↑(#HH) * B
    linarith only [mul_lt_mul_of_pos_left l np]

lemma bessel {ψ:Cf 44→ℝ} (c:Continuous ψ) (s:HasCompactSupport ψ) (pa:Pauli 22 ψ) (N:HI (fun x=>ψ x^2) 1) {φ:Space→ℝ} (cp:Continuous φ) (sp:HasCompactSupport φ) :
    ∃b:Fin 44→ℝ,(∀i,HI (fun y:Cf 43=>(∫z,φ z*ψ (ins i z y))^2) (b i)) ∧ ∑i,b i≤2*∫x,φ x^2 := by
  let a:=fun (i:Fin 44) (x:Cf 44)=>∫z,φ z*ψ (Function.update x i z)
  have ca (i):Continuous (a i) := by
    have:=continuous_parametric_integral_of_continuous (μ:=volume) (f:=fun (x:Cf 44) z=>φ z*ψ (Function.update x i z)) (by unfold Function.uncurry; fun_prop) sp
    --> this : Continuous fun x => ∫ (y : Space) in tsupport φ, φ y * ψ (Function.update x i y)
    exact this.congr fun x=>setIntegral_eq_integral_of_forall_compl_eq_zero fun z m=>by simp [image_eq_zero_of_notMem_tsupport m]
  let u:=fun i (x:Cf 44)=>φ (x i)*a i x
  have cu (i):Continuous (u i) := by unfold u; /-> ⊢ Continuous fun x => φ (x i) * a i x -/ fun_prop
  have su (i):HasCompactSupport (u i) := by
    refine .intro ((IsCompact.prod s sp).image (continuous_update i)) fun x m=>?_
    --> x : Cf 44;  m : x ∉ (fun f => Function.update f.1 i f.2) '' tsupport ψ ×ˢ tsupport φ  ⊢ u i x = 0
    by_contra k
    --> k : ¬u i x = 0  ⊢ False
    obtain ⟨z,e⟩:=exists_ne_zero_of_integral_ne_zero (right_ne_zero_of_mul k)
    --> z : Space;  e : φ z * ψ (Function.update x i z) ≠ 0
    exact m ⟨(Function.update x i z,x i),⟨subset_tsupport _ (right_ne_zero_of_mul e),subset_tsupport _ (left_ne_zero_of_mul k)⟩,by simp⟩
  have I (i) {f:Cf 44→ℝ} (c:Continuous f):Integrable fun x=>u i x*f x:=((cu i).mul c).integrable_of_hasCompactSupport (su i).mul_right
  have S (i) {f:Cf 44→ℝ} (c:Continuous f):HI (fun y:Cf 43=>(∫z,φ z*ψ (ins i z y))*∫z,φ z*f (ins i z y)) (∫x,u i x*f x):=(slice i (I i c)).cg (fun y=>by
    --> i : Fin (43 + 1);  f : Cf 44 → ℝ;  c : Continuous f;  y : Cf 43
    --> ⊢ … * ∫ (z : Space), φ z * f (ins i z y) = ∫ (z : Space), u i (ins i z y) * f (ins i z y)
    rw [←integral_const_mul]; congr 1; ext z; simp only [u,a,ins,Fin.insertNth_apply_same,Fin.update_insertNth]; ring) rfl
  let b:=fun i=>∫x,u i x*ψ x
  refine ⟨b,fun i=>(S i c).cg (fun _=>sq _) rfl,?_⟩
  --> ⊢ ∑ i, b i ≤ 2 * ∫ (x : Space), φ x ^ 2
  have n0:0≤∫x,φ x^2:=integral_nonneg fun _=>sq_nonneg _
  generalize hn:∫x,φ x^2=n at *
  --> n : ℝ;  hn : ∫ (x : Space), φ x ^ 2 = n;  n0 : 0 ≤ n  ⊢ ∑ i, b i ≤ 2 * n
  have O (i j:Fin 44) (e:i.val<22 ↔ j.val<22):HI (fun x=>u i x*u j x) (if i=j then n*b i else 0) := by
    refine ⟨I i (cu j),(S i (cu j)).2.symm.trans ?_⟩
    --> ⊢ ∫ (x : Cf 43), (fun y => (∫ (z : Space), φ z * ψ (ins i z y)) * ∫ (z : Space), φ z * u j (ins i z y)) x = if i = j then n * b i else 0
    split_ifs with k
    --> k : i = j
    --> ⊢ ∫ (x : Cf 43), (fun y => (∫ (z : Space), φ z * ψ (ins i z y)) * ∫ (z : Space), φ z * u j (ins i z y)) x = n * b i
    · subst k
      --> e : ↑i < 22 ↔ ↑i < 22
      --> ⊢ ∫ (x : Cf 43), (fun y => … * ∫ (z : Space), φ z * u i (ins i z y)) x = n * b i
      refine (((S i c).mul n).cg (fun y=>?_) rfl).2
      --> y : Cf 43  ⊢ … = n * ((∫ (z : Space), φ z * ψ (ins i z y)) * ∫ (z : Space), φ z * ψ (ins i z y))
      simp only [u,a,ins,Fin.insertNth_apply_same,Fin.update_insertNth,←mul_assoc,integral_mul_const,←sq,hn]; /-> ⊢ (∫ (z : Space), φ z * ψ (i.insertNth z y)) * n * ∫ (z : Space), φ z * ψ (i.insertNth z y) = n * (∫ (z : Space), φ z * ψ (i.insertNth z y)) ^ 2 -/ ring
    --> k : ¬i = j
    --> ⊢ ∫ (x : Cf 43), (fun y => (∫ (z : Space), φ z * ψ (ins i z y)) * ∫ (z : Space), φ z * u j (ins i z y)) x = 0
    have Z (x:Cf 44):∫z,φ z*u j (Function.update x i z)=0 := by
      let F:=fun z w=>φ z*(φ (x j)*(φ w*ψ (Function.update (Function.update x i z) j w)))
      have an (z w):F z w= -F w z := by
        have:Function.update (Function.update x i z) j w=Function.update (Function.update x i w) j z∘Equiv.swap i j := by
          funext l; simp only [Function.comp,Function.update_apply,Equiv.swap_apply_def]; clear *-k; /-> l : Fin 44  ⊢ (if l = j then w else if l = i then z else x l) = if (if l = i then j else if l = j then i else l) = j then z else if (if l = i then j else if l = j then i else l) = i then w else x (if l = i then j else if l = j then i else l) -/ grind
        simp only [F]; rw [this,pa i j k e]; /-> ⊢ φ z * (φ (x j) * (φ w * -ψ (Function.update (Function.update x i w) j z))) = -(φ w * (φ (x j) * (φ z * ψ (Function.update (Function.update x i w) j z)))) -/ ring
      have w:=integral_integral_swap (μ:=volume) (ν:=volume) (f:=F) (Continuous.integrable_of_hasCompactSupport (by unfold Function.uncurry F; fun_prop) (.intro (IsCompact.prod sp sp) fun p m=>by
        --> p : Space × Space;  m : p ∉ tsupport φ ×ˢ tsupport φ  ⊢ Function.uncurry F p = 0
        rcases not_and_or.1 m with m|m <;> simp [Function.uncurry,F,image_eq_zero_of_notMem_tsupport m]))
      --> w : ∫ (x : Space) (y : Space), F x y = ∫ (y : Space) (x : Space), F x y
      have v:∫w,∫z,F z w= -∫w,∫z,F w z := by simp only [←integral_neg]; congr! 4; /-> x✝¹ x✝ : Space  ⊢ F x✝ x✝¹ = -F x✝¹ x✝ -/ exact an _ _
      have:∫z,∫w,F z w=0 := by linarith
      simpa only [F,u,a,integral_const_mul,Function.update_of_ne (Ne.symm k)] using this
    have Z (y):=Z (ins i 0 y)
    --> Z : ∀ (y : Cf 43), ∫ (z : Space), φ z * u j (Function.update (ins i 0 y) i z) = 0
    simp only [ins,Fin.update_insertNth] at Z
    --> Z : ∀ (y : Cf 43), ∫ (z : Space), φ z * u j (i.insertNth z y) = 0
    simp only [ins,Z,mul_zero,integral_zero]
  have H (t:Finset (Fin 44)) (e:∀i∈t,∀j∈t,(i.val<22 ↔ j.val<22)):∑i∈t,b i≤ n := by
    have A:HI (fun x=>∑i∈t,u i x*ψ x) (∑i∈t,b i):=HI.sum t fun i _=>.of (I i c)
    have B:=HI.sum t fun i m=>(HI.sum t fun j l=>O i j (e i m j l)).cg (b:=n*b i) (fun _=>rfl) (by simp [m])
    --> B : HI (fun x => ∑ i ∈ t, ∑ i_1 ∈ t, u i x * u i_1 x) (∑ i ∈ t, n * b i)
    simp only [←mul_sum,←sum_mul] at A B
    --> A : HI (fun x => (∑ i ∈ t, u i x) * ψ x) (∑ i ∈ t, b i)
    --> B : HI (fun x => (∑ i ∈ t, u i x) * ∑ i ∈ t, u i x) (n * ∑ i ∈ t, b i)
    generalize ∑i∈t,b i=q at *
    --> q : ℝ;  A : HI (fun x => (∑ i ∈ t, u i x) * ψ x) q
    --> B : HI (fun x => (∑ i ∈ t, u i x) * ∑ i ∈ t, u i x) (n * q)  ⊢ q ≤ n
    have:=((B.sub (A.mul (2*q))).add (N.mul (q^2))).nn fun x=>by linarith [sq_nonneg (∑i∈t,u i x-q*ψ x)]
    --> this : 0 ≤ n * q - 2 * q * q + q ^ 2 * 1
    nlinarith
  rw [←sum_filter_add_sum_filter_not univ (fun i:Fin 44=>i.val<22),two_mul]
  --> ⊢ ∑ x with ↑x < 22, b x + ∑ x with ¬↑x < 22, b x ≤ n + n
  apply add_le_add <;> refine H _ fun i a j b=>?_ <;> have:=(mem_filter.1 a).2 <;> have:=(mem_filter.1 b).2 <;> omega
lemma chan (h:Facts) {k} (hk:k<16) (t:Finset ℕ) (ht:∀A∈t,A<13) (g:Fin 44→ℝ) (x:Cf 44) :
    (∑i,(g i*(∑A∈t,SS A k ‖x i-pt (X A)‖)-g i^2*oo k/2))-(∑A∈t,∑B∈t,QQ k A B)/2≤∑i,∑j∈Iio i,g i*g j*ov (ka k) (ka k) (‖x i-x j‖^2) := by
  have p:=(h.fk k hk).1
  --> p : 0 < ka k
  have q (A m j l):=(h.fs A (ht A m) k hk j l).1
  --> q : ∀ A ∈ t, ∀ j < 4, 0 < be A k j
  have a:=HI.us fun i=>HI.us fun j=>(ovI p p (x i) (x j)).mul (g i*g j)
  --> a : HI (fun x_1 => ∑ i, ∑ i_1, g i * g i_1 * (G (ka k) (x i) x_1 * G (ka k) (x i_1) x_1)) (∑ i, ∑ i_1, g i * g i_1 * ov (ka k) (ka k) (‖x i - x i_1‖ ^ 2))
  have b:HI (fun z=>∑i,g i*G (ka k) (x i) z*∑A∈t,∑j∈range 4,sc A k j*G (be A k j) (pt (X A)) z) (∑i,g i*∑A∈t,SS A k ‖x i-pt (X A)‖):=
    HI.us fun i=>((HI.sum t fun A m=>HI.rs 4 fun j l=>(ovI p (q A m j l) (x i) (pt (X A))).mul (sc A k j)).mul (g i)).cg (fun z=>by simp only [mul_sum]; sr) rfl
  have c:=HI.sum t fun A m=>HI.sum t fun B n=>(HI.rs 4 fun i l=>HI.rs 4 fun j r=>(ovI (q A m i l) (q B n j r) (pt (X A)) (pt (X B))).mul (sc A k i*sc B k j)).cg (b:=QQ k A B) (fun _=>rfl) (by simp only [QQ,ptd,dn])
  --> c : HI (fun x => ∑ i ∈ t, ∑ i_1 ∈ t, ∑ i_2 ∈ range 4, ∑ i_3 ∈ range 4, sc i k i_2 * sc i_1 k i_3 * (G (be i k i_2) (pt (X i)) x * G (be i_1 k i_3) (pt (X i_1)) x)) (∑ i ∈ t, ∑ i_1 ∈ t, QQ k i i_1)
  simp only [←ssm] at a c; simp only [←sum_mul_sum] at c; simp only [←sum_mul] at b
  --> a : HI (fun x_1 => (∑ i, g i * G (ka k) (x i) x_1) * ∑ i, g i * G (ka k) (x i) x_1) …
  --> c : HI (fun x => (∑ i ∈ t, ∑ i_1 ∈ range 4, sc i k i_1 * G (be i k i_1) (pt (X i)) x) * ∑ i ∈ t, ∑ i_1 ∈ range 4, sc i k i_1 * G (be i k i_1) (pt (X i)) x) (∑ i ∈ t, ∑ i_1 ∈ t, QQ k i i_1)
  --> b : HI (fun z => (∑ i, g i * G (ka k) (x i) z) * …) …
  have:=(b.mul 2).le (a.add c) fun z=>by rw [←mul_assoc,←sq,←sq]; /-> z : Space  ⊢ (2 * ∑ i, g i * G (ka k) (x i) z) * ∑ A ∈ t, ∑ j ∈ range 4, sc A k j * G (be A k j) (pt (X A)) z ≤ (∑ i, g i * G (ka k) (x i) z) ^ 2 + (∑ i ∈ t, ∑ i_1 ∈ range 4, sc i k i_1 * G (be i k i_1) (pt (X i)) z) ^ 2 -/ exact two_mul_le_add_sq _ _
  --> this : 2 * ∑ i, g i * ∑ A ∈ t, SS A k ‖x i - pt (X A)‖ ≤ ∑ i, ∑ i_1, g i * g i_1 * ov (ka k) (ka k) (‖x i - x i_1‖ ^ 2) + ∑ i ∈ t, ∑ i_1 ∈ t, QQ k i i_1
  rw [tri _ (fun i j=>by rw [norm_sub_rev,mul_comm (g i)])] at this
  --> this : … ≤ 2 * ∑ i, ∑ j < i, g i * g j * ov (ka k) (ka k) (‖x i - x j‖ ^ 2) + ∑ i, g i * g i * ov (ka k) (ka k) (‖x i - x i‖ ^ 2) + ∑ i ∈ t, ∑ i_1 ∈ t, QQ k i i_1
  simp only [sub_self,norm_zero,zero_pow two_ne_zero,←sq] at this
  --> this : … ≤ … + ∑ x, g x ^ 2 * ov (ka k) (ka k) 0 + ∑ i ∈ t, ∑ i_1 ∈ t, QQ k i i_1
  simp only [sum_sub_distrib,←sum_div,oo]; /-> ⊢ ∑ x_1, g x_1 * ∑ A ∈ t, SS A k ‖x x_1 - pt (X A)‖ - (∑ i, g i ^ 2 * ov (ka k) (ka k) 0) / 2 - (∑ A ∈ t, ∑ B ∈ t, QQ k A B) / 2 ≤ … -/ linarith
lemma rep (h:Facts) (x:Cf 44) (ne:∀i j,j≠i→ x i≠x j) : (∑i,Ut (x i))-CC-946*0.000006≤∑i,∑j∈Iio i,vv ‖x i-x j‖ := by
  let E:=fun k=>∑i,∑j∈Iio i,ov (ka k) (ka k) (‖x i-x j‖^2)
  have a:=rle (n:=7) fun k l=>mul_le_mul_of_nonneg_left (show (∑i,∑A∈range 13,SS A k ‖x i-pt (X A)‖)-(22*oo k+(∑A∈range 13,∑B∈range 13,QQ k A B)/2)≤ E k by
    have:=chan h (k:=k) (by omega) (range 13) (by simp) (fun _=>1) x
    --> this : ∑ i, (1 * ∑ A ∈ range 13, SS A k ‖x i - pt (X A)‖ - 1 ^ 2 * oo k / 2) - (∑ A ∈ range 13, ∑ B ∈ range 13, QQ k A B) / 2 ≤ ∑ i, ∑ j < i, 1 * 1 * ov (ka k) (ka k) (‖x i - x j‖ ^ 2)
    simp at this; simp only [E]; linarith) (h.fk k (by omega)).2
  --> a : ∑ i ∈ range 7, kc i * (∑ i_1, ∑ A ∈ range 13, SS A i ‖x i_1 - pt (X A)‖ - (22 * oo i + (∑ A ∈ range 13, ∑ B ∈ range 13, QQ i A B) / 2)) ≤ ∑ i ∈ range 7, kc i * E i
  have b0 (k) (l:k<16):(∑i,∑A∈range 13,hub (SS A k ‖x i-pt (X A)‖) (√(rp 0 A ‖x i-pt (X A)‖)) (oo k))-(∑A∈range 13,QQ k A A)/2≤ E k := by
    let g:=fun A i=>min (SS A k ‖x i-pt (X A)‖/oo k) (√(rp 0 A ‖x i-pt (X A)‖))
    have p (i):∑A∈range 13,g A i^2≤1:=((rle fun A m=>(le_sqrt (le_min (div_nonneg (SSn h m l _) (oop h l).le) (sqrt_nonneg _)) (rpn h m two_pos _)).1 (min_le_right _ _)).trans (part h two_pos (x i))).trans (by simp [h.fx.1])
    have:=rle (n:=13) fun A m=>chan h l {A} (by simpa) (g A) x
    --> this : ∑ i ∈ range 13, (∑ i_1, (g i i_1 * ∑ A ∈ {i}, SS A k ‖x i_1 - pt (X A)‖ - g i i_1 ^ 2 * oo k / 2) - (∑ A ∈ {i}, ∑ B ∈ {i}, QQ k A B) / 2) ≤ ∑ i ∈ range 13, ∑ i_1, ∑ j < i_1, g i i_1 * g i j * ov (ka k) (ka k) (‖x i_1 - x j‖ ^ 2)
    simp only [sum_singleton] at this
    --> this : ∑ x_1 ∈ range 13, (∑ x_2, (g x_1 x_2 * SS x_1 k ‖x x_2 - pt (X x_1)‖ - g x_1 x_2 ^ 2 * oo k / 2) - QQ k x_1 x_1 / 2) ≤ …
    rw [sum_sub_distrib,←sum_div,sum_comm] at this
    --> this : ∑ y, ∑ x_1 ∈ range 13, (g x_1 y * SS x_1 k ‖x y - pt (X x_1)‖ - g x_1 y ^ 2 * oo k / 2) - (∑ i ∈ range 13, QQ k i i) / 2 ≤ …
    refine this.trans ?_
    --> ⊢ ∑ i ∈ range 13, ∑ i_1, ∑ j < i_1, g i i_1 * g i j * ov (ka k) (ka k) (‖x i_1 - x j‖ ^ 2) ≤ E k
    rw [sum_comm]; refine sum_le_sum fun i _=>?_
    --> i : Fin 44;  x✝ : i ∈ univ
    --> ⊢ ∑ x_1 ∈ range 13, ∑ j < i, g x_1 i * g x_1 j * ov (ka k) (ka k) (‖x i - x j‖ ^ 2) ≤ ∑ j < i, ov (ka k) (ka k) (‖x i - x j‖ ^ 2)
    rw [sum_comm]; refine sum_le_sum fun j _=>?_
    --> j : Fin 44;  x✝ : j ∈ Iio i
    --> ⊢ ∑ x_1 ∈ range 13, g x_1 i * g x_1 j * ov (ka k) (ka k) (‖x i - x j‖ ^ 2) ≤ ov (ka k) (ka k) (‖x i - x j‖ ^ 2)
    rw [←sum_mul]; apply mul_le_of_le_one_left (ovp (h.fk k l).1 (h.fk k l).1 _).le
    --> ⊢ ∑ i_1 ∈ range 13, g i_1 i * g i_1 j ≤ 1
    have:=rle (n:=13) fun A _=>two_mul_le_add_sq (g A i) (g A j)
    --> this : ∑ i_1 ∈ range 13, 2 * g i_1 i * g i_1 j ≤ ∑ i_1 ∈ range 13, (g i_1 i ^ 2 + g i_1 j ^ 2)
    simp only [mul_assoc,←mul_sum,sum_add_distrib] at this; /-> this : 2 * ∑ i_1 ∈ range 13, g i_1 i * g i_1 j ≤ ∑ x ∈ range 13, g x i ^ 2 + ∑ x ∈ range 13, g x j ^ 2 -/ linarith [p i,p j]
  have b:=rle (n:=9) fun k l=>mul_le_mul_of_nonneg_left (b0 (7+k) (by omega)) (h.fk (7+k) (by omega)).2
  --> b : ∑ i ∈ range 9, kc (7 + i) * (∑ i_1, ∑ A ∈ range 13, hub (SS A (7 + i) ‖x i_1 - pt (X A)‖) (√(rp 0 A ‖x i_1 - pt (X A)‖)) (oo (7 + i)) - (∑ A ∈ range 13, QQ (7 + i) A A) / 2) ≤ ∑ i ∈ range 9, kc (7 + i) * E (7 + i)
  have sw {β:Type} (n) (t:Fin 44→ Finset β) (c:ℕ→ℝ) (f:ℕ→ Fin 44→β→ℝ):∑i,∑A∈t i,∑k∈range n,c k*f k i A=∑k∈range n,c k*∑i,∑A∈t i,f k i A := by
    simp only [mul_sum]; rw [sum_comm (s:=range n)]; /-> ⊢ ∑ i, ∑ A ∈ t i, ∑ k ∈ range n, c k * f k i A = ∑ y, ∑ x ∈ range n, ∑ i ∈ t y, c x * f x y i -/ exact sum_congr rfl fun _ _=>sum_comm
  have c:∑i,∑j∈Iio i,Numerics.GL ‖x i-x j‖≤∑i,∑j∈Iio i,vv ‖x i-x j‖:=sum_le_sum fun i _=>sum_le_sum fun j m=>below (F:=Numerics.GL) (fun a b p q=>sub_le_sub_right (rle fun k l=>have t:=h.fk k l; mul_le_mul_of_nonneg_left (ova t.1 t.1 p q) t.2) _) h.fGL (norm_sub_pos_iff.2 (ne i j (mem_Iio.1 m).ne))
  have n (c:ℝ):∑i:Fin 44,∑j∈Iio i,c=946*c := by simp only [sum_const,Fin.card_Iio,←sum_smul,show ∑i:Fin 44,i.val=946 by decide]; /-> ⊢ 946 • c = 946 * c -/ simp
  simp only [Numerics.GL,sum_sub_distrib,n] at c
  --> c : ∑ x_1, ∑ x_2 < x_1, ∑ k ∈ range 16, kc k * ov (ka k) (ka k) (‖x x_1 - x x_2‖ ^ 2) - 946 * 6e-6 ≤ ∑ i, ∑ j < i, vv ‖x i - x j‖
  rw [sw,sum_range_add _ 7 9] at c
  --> c : ∑ x_1 ∈ range 7, kc x_1 * ∑ i, ∑ A < i, ov (ka x_1) (ka x_1) (‖x i - x A‖ ^ 2) + ∑ x_1 ∈ range 9, kc (7 + x_1) * ∑ i, ∑ A < i, ov (ka (7 + x_1)) (ka (7 + x_1)) (‖x i - x A‖ ^ 2) - 946 * 6e-6 ≤ ∑ i, ∑ j < i, vv ‖x i - x j‖
  simp only [mul_sub,sum_sub_distrib,E] at a b
  --> a : ∑ x_1 ∈ range 7, kc x_1 * ∑ i, ∑ A ∈ range 13, SS A x_1 ‖x i - pt (X A)‖ - ∑ x ∈ range 7, kc x * (22 * oo x + (∑ A ∈ range 13, ∑ B ∈ range 13, QQ x A B) / 2) ≤ ∑ x_1 ∈ range 7, kc x_1 * ∑ i, ∑ j < i, ov (ka x_1) (ka x_1) (‖x i - x j‖ ^ 2)
  --> b : ∑ x_1 ∈ range 9, kc (7 + x_1) * ∑ i, ∑ A ∈ range 13, hub (SS A (7 + x_1) ‖x i - pt (X A)‖) (√(rp 0 A ‖x i - pt (X A)‖)) (oo (7 + x_1)) - ∑ x ∈ range 9, kc (7 + x) * ((∑ A ∈ range 13, QQ (7 + x) A A) / 2) ≤ ∑ x_1 ∈ range 9, kc (7 + x_1) * ∑ i, ∑ j < i, ov (ka (7 + x_1)) (ka (7 + x_1)) (‖x i - x j‖ ^ 2)
  simp only [Ut,UU,CC,sum_add_distrib]; rw [sw,sw]; /-> ⊢ ∑ k ∈ range 7, kc k * ∑ i, ∑ A ∈ range 13, SS A k ‖x i - pt (X A)‖ + ∑ k ∈ range 9, kc (7 + k) * ∑ i, ∑ A ∈ range 13, hub (SS A (7 + k) ‖x i - pt (X A)‖) (√(rp 0 A ‖x i - pt (X A)‖)) (oo (7 + k)) - (∑ k ∈ range 7, kc k * (22 * oo k + (∑ A ∈ range 13, ∑ B ∈ range 13, QQ k A B) / 2) + ∑ k ∈ range 9, kc (7 + k) * ((∑ A ∈ range 13, QQ (7 + k) A A) / 2)) - 946 * 6e-6 ≤ ∑ i, ∑ j < i, vv ‖x i - x j‖ -/ linarith
lemma lower (h:Facts) {ψ} (st:Sy.IsState ψ) : low≤ Sy.energy ψ := by
  obtain ⟨d,s,pa,n⟩:=st
  --> d : ContDiff ℝ (↑⊤) ψ;  s : HasCompactSupport ψ;  pa : Sy.Allowed ψ
  --> n : ∫ (x : Fin 44 → Space), ψ x ^ 2 = 1
  have c:=d.continuous; have c':=d.continuous_fderiv (by simp)
  --> c : Continuous ψ;  c' : Continuous (fderiv ℝ ψ)
  have N:HI (fun x=>ψ x^2) 1:=⟨Continuous.integrable_of_hasCompactSupport (by fun_prop) (csq s),n⟩
  have K (i k):=HI.of (Continuous.integrable_of_hasCompactSupport (by fun_prop) (csq (s.fderiv_apply ℝ (ee i k))))
  --> K : ∀ (i : Fin 44) (k : Fin 3), HI (fun x => (fderiv ℝ ψ x) (ee i k) ^ 2) (∫ (x : Fin 44 → Space), (fderiv ℝ ψ x) (ee i k) ^ 2)
  have vn:Integrable Vn:=integrable_finset_sum _ fun A _=>(vI.comp_sub_right _).const_mul _
  have g:=Gni swn 0
  --> g : Ni (G 1 0)
  have V (i):=HI.of (veI c s (oneW (fun _:Fin 44=>gI swn 0) i (.of (g.im vn))).1)
  --> V : ∀ (i : Fin 44), HI (fun x => Vn (x i) * ψ x ^ 2) (∫ (x : Cf 44), Vn (x i) * ψ x ^ 2)
  have W (i:Fin 44):=HI.sum (Iio i) fun j m=>HI.of (veI c s (twoI (fun _:Fin 44=>gI swn 0) i j (mem_Iio.1 m).ne (fun x y=>vv ‖x-y‖) (pairI g g)).1)
  --> W : ∀ (i : Fin 44), HI (fun x => ∑ i_1 < i, vv ‖x i - x i_1‖ * ψ x ^ 2) (∑ i_1 < i, ∫ (x : Cf 44), vv ‖x i - x i_1‖ * ψ x ^ 2)
  have U (i):Integrable fun x:Cf 44=>(kap+Ut (x i))*ψ x^2:=Continuous.integrable_of_hasCompactSupport (by unfold Ut UU hub SS ov; fun_prop) (csq s).mul_left
  let F:=fun i (x:Cf 44)=>(∑k,(1/2)*fderiv ℝ ψ x (ee i k)^2)+(kap+Ut (x i))*ψ x^2-Vn (x i)*ψ x^2
  have I (i):Integrable (F i):=(((HI.us fun k=>(K i k).mul _).add (.of (U i))).sub (V i)).1
  have E:HI (fun x=>kinetic Sy.mass ψ x+Sy.potential x*ψ x^2) (Sy.energy ψ):=.of (((HI.us fun i=>HI.us fun k=>(K i k).mul (1/2)).add (((N.mul EN).add (HI.us W)).sub (HI.us V))).cg (fun x=>by
    --> x : Fin 44 → Space
    --> ⊢ kinetic Sy.mass ψ x + Sy.potential x * ψ x ^ 2 = ∑ i, ∑ i_1, 1 / 2 * (fderiv ℝ ψ x) (ee i i_1) ^ 2 + (EN * ψ x ^ 2 + ∑ i, ∑ i_1 < i, vv ‖x i - x i_1‖ * ψ x ^ 2 - ∑ i, Vn (x i) * ψ x ^ 2)
    simp only [kinE,potE h,Vn,←sum_mul]; ring) rfl).1
  have ne:∀ᵐx:Cf 44,∀i j,j≠i→ x i≠x j := by
    simp only [ae_all_iff]; intro i j n
    --> i j : Fin 44;  n : j ≠ i  ⊢ ∀ᵐ (a : Cf 44), a i ≠ a j
    have:=Measure.addHaar_submodule (volume:Measure (Cf 44)) (LinearMap.eqLocus (LinearMap.proj i:Cf 44→ₗ[ℝ]Space) (LinearMap.proj j)) (fun e=>by
      --> e : (LinearMap.proj i).eqLocus (LinearMap.proj j) = ⊤  ⊢ False
      have:=Submodule.eq_top_iff'.1 e (ee i 0); /-> this : ee i 0 ∈ (LinearMap.proj i).eqLocus (LinearMap.proj j) -/ simp [ee,n] at this)
    --> this : volume ↑((LinearMap.proj i).eqLocus (LinearMap.proj j)) = 0
    exact measure_eq_zero_iff_ae_notMem.1 this
  have l:=((HI.us fun i=>.of (I i)).add (N.mul (EN-CC-946*0.000006-44*kap))).lea E (ne.mono fun x n=>by
    --> x : Cf 44;  n : ∀ (i j : Fin 44), j ≠ i → x i ≠ x j
    --> ⊢ ∑ i, F i x + (EN - CC - 946 * 6e-6 - 44 * kap) * ψ x ^ 2 ≤ kinetic Sy.mass ψ x + Sy.potential x * ψ x ^ 2
    simp only [F,kinE,potE h,Vn,sum_sub_distrib,sum_add_distrib,←sum_mul,sum_const,card_univ,Fintype.card_fin,nsmul_eq_mul]
    --> ⊢ ∑ x_1, ∑ k, 1 / 2 * (fderiv ℝ ψ x) (ee x_1 k) ^ 2 + (↑44 * kap + ∑ x_1, Ut (x x_1)) * ψ x ^ 2 - (∑ i, ∑ A ∈ range 13, ZZ A * vv ‖x i - pt (X A)‖) * ψ x ^ 2 + … ≤ ∑ x_1, ∑ k, 1 / 2 * (fderiv ℝ ψ x) (ee x_1 k) ^ 2 + (EN + ∑ i, ∑ j < i, vv ‖x i - x j‖ - ∑ i, ∑ A ∈ range 13, ZZ A * vv ‖x i - pt (X A)‖) * ψ x ^ 2
    push_cast; /-> ⊢ … + (44 * kap + ∑ x_1, Ut (x x_1)) * ψ x ^ 2 - … + … ≤ … -/ linear_combination ψ x^2*rep h x n)
  --> l : (∑ i, ∫ (x : Cf 44), F i x) + (EN - CC - 946 * 6e-6 - 44 * kap) * 1 ≤ Sy.energy ψ
  obtain ⟨φ,p,q⟩:=onebody h
  --> φ : ℕ → ℕ → Space → ℝ
  --> p : ∀ A < 13, ∀ j < 2, Continuous (φ A j) ∧ HasCompactSupport (φ A j) ∧ ∫ (x : Space), φ A j x ^ 2 ≤ 4 * π * nl A j
  --> q : ∀ (f : Space → ℝ), ContDiff ℝ 1 f → HasCompactSupport f → Integrable (fun x => gs f x / 2 + (kap + Ut x - Vn x) * f x ^ 2) volume → 0 ≤ (∫ (x : Space), gs f x / 2 + (kap + Ut x - Vn x) * f x ^ 2) + (4 * π)⁻¹ * ∑ A ∈ range 13, ∑ j ∈ range 2, (∫ (x : Space), φ A j x * f x) ^ 2
  choose! b hb lb using fun A a j b=>bessel c s pa N (p A a j b).1 (p A a j b).2.1
  --> b : ℕ → ℕ → Fin 44 → ℝ
  --> hb : ∀ A < 13, ∀ j < 2, ∀ (i : Fin (43 + 1)), HI (fun y => (∫ (z : Space), φ A j z * ψ (ins i z y)) ^ 2) (b A j i)
  --> lb : ∀ A < 13, ∀ j < 2, ∑ i, b A j i ≤ 2 * ∫ (x : Space), φ A j x ^ 2
  have m (i):0≤(∫x,F i x)+(4*π)⁻¹*∑A∈range 13,∑j∈range 2,b A j i := by
    rw [←((slice i (I i)).add ((HI.rs 13 fun A a=>HI.rs 2 fun j b=>hb A a j b i).mul (4*π)⁻¹)).2]
    --> ⊢ 0 ≤ ∫ (x : Cf 43), (fun x => (∫ (z : Space), F i (ins i z x)) + (4 * π)⁻¹ * ∑ i_1 ∈ range 13, ∑ i_2 ∈ range 2, (∫ (z : Space), φ i_1 i_2 z * ψ (ins i z x)) ^ 2) x
    refine integral_nonneg_of_ae (((insI i _).2 (I i)).prod_left_ae.mono fun y J=>?_)
    --> y : Cf 43;  J : Integrable (fun x => F i (ins i (x, y).1 (x, y).2)) volume
    --> ⊢ 0 y ≤ (fun x => (∫ (z : Space), F i (ins i z x)) + (4 * π)⁻¹ * ∑ i_1 ∈ range 13, ∑ i_2 ∈ range 2, (∫ (z : Space), φ i_1 i_2 z * ψ (ins i z x)) ^ 2) y
    have e:(fun z=>ins i z y)=Function.update (ins i 0 y) i := by funext z; /-> z : Space  ⊢ ins i z y = Function.update (ins i 0 y) i z -/ simp [ins]
    have di:ContDiff ℝ 1 fun z=>ins i z y := by rw [e]; /-> ⊢ ContDiff ℝ 1 (Function.update (ins i 0 y) i) -/ exact contDiff_update _ _ _
    have e2 (z):F i (ins i z y)=gs (fun z=>ψ (ins i z y)) z/2+(kap+Ut z-Vn z)*ψ (ins i z y)^2 := by
      have D:=hasFDerivAt_update (𝕜:=ℝ) (ins i 0 y) (i:=i) z
      --> D : HasFDerivAt (Function.update (ins i 0 y) i) (ContinuousLinearMap.pi (Pi.single i (ContinuousLinearMap.id ℝ Space))) z
      rw [←e] at D
      --> D : HasFDerivAt (fun z => ins i z y) (ContinuousLinearMap.pi (Pi.single i (ContinuousLinearMap.id ℝ Space))) z
      have D:HasFDerivAt (fun z=>ψ (ins i z y)) _ z:=(d.differentiable (by simp) _).hasFDerivAt.comp z D
      --> D : HasFDerivAt (fun z => ψ (ins i z y)) (fderiv ℝ ψ (ins i z y) ∘SL ContinuousLinearMap.pi …) z
      have t (v):fderiv ℝ (fun z=>ψ (ins i z y)) z v=fderiv ℝ ψ (ins i z y) (Pi.single i v) := by
        rw [D.fderiv,ContinuousLinearMap.comp_apply]; congr 1; funext j
        --> j : Fin 44
        --> ⊢ (ContinuousLinearMap.pi (Pi.single i (ContinuousLinearMap.id ℝ Space))) v j = Pi.single i v j
        by_cases k:j=i
        --> k : j = i
        · subst k; simp
        --> k : ¬j = i
        · simp [k]
      simp only [gs,t,F,ee,←mul_sum,Fin.insertNth_apply_same]; /-> ⊢ 1 / 2 * ∑ i_1, (fderiv ℝ ψ (ins i z y)) (Pi.single i (EuclideanSpace.single i_1 1)) ^ 2 + (kap + Ut z) * ψ (ins i z y) ^ 2 - Vn z * ψ (ins i z y) ^ 2 = (∑ i_1, (fderiv ℝ ψ (ins i z y)) (Pi.single i (EuclideanSpace.single i_1 1)) ^ 2) / 2 + … -/ ring
    simp only [e2] at J ⊢
    --> J : Integrable (fun x => gs (fun z => ψ (ins i z y)) x / 2 + (kap + Ut x - Vn x) * ψ (ins i x y) ^ 2) volume
    --> ⊢ 0 y ≤ (∫ (z : Space), gs (fun z => ψ (ins i z y)) z / 2 + (kap + Ut z - Vn z) * ψ (ins i z y) ^ 2) + (4 * π)⁻¹ * ∑ i_1 ∈ range 13, ∑ i_2 ∈ range 2, (∫ (z : Space), φ i_1 i_2 z * ψ (ins i z y)) ^ 2
    exact q _ ((d.of_le (by simp)).comp di) (.intro (IsCompact.image s (continuous_apply i)) fun z m=>image_eq_zero_of_notMem_tsupport (f:=ψ) fun k=>m ⟨_,k,by simp⟩) J
  have m:=sum_nonneg (s:=univ) fun i _=>m i
  --> m : 0 ≤ ∑ i, ((∫ (x : Cf 44), F i x) + (4 * π)⁻¹ * ∑ A ∈ range 13, ∑ j ∈ range 2, b A j i)
  rw [sum_add_distrib,←mul_sum,sum_comm] at m
  --> m : 0 ≤ (∑ x, ∫ (x_1 : Cf 44), F x x_1) + (4 * π)⁻¹ * ∑ y ∈ range 13, ∑ x, ∑ j ∈ range 2, b y j x
  have t:(4*π)⁻¹*∑A∈range 13,∑i,∑j∈range 2,b A j i≤2*∑A∈range 13,∑j∈range 2,nl A j := by
    rw [inv_mul_le_iff₀ (by positivity)]; simp only [mul_sum]
    --> ⊢ ∑ A ∈ range 13, ∑ i, ∑ j ∈ range 2, b A j i ≤ ∑ x ∈ range 13, ∑ i ∈ range 2, 4 * π * (2 * nl x i)
    refine rle fun A a=>?_
    --> A : ℕ;  a : A < 13  ⊢ ∑ i, ∑ j ∈ range 2, b A j i ≤ ∑ i ∈ range 2, 4 * π * (2 * nl A i)
    rw [sum_comm]; /-> ⊢ ∑ y ∈ range 2, ∑ x, b A y x ≤ ∑ i ∈ range 2, 4 * π * (2 * nl A i) -/ exact rle fun j b=>by linarith only [lb A a j b,(p A a j b).2.2]
  unfold low; unfold kap at l; /-> l : (∑ i, ∫ (x : Cf 44), F i x) + (EN - CC - 946 * 6e-6 - 44 * (↑(top 1) / 100000000 + ∑ A ∈ range 13, ZZ A * 185e-7)) * 1 ≤ Sy.energy ψ  ⊢ EN - CC - 946 * 6e-6 - 44 * (↑(top 1) / 100000000 + ∑ A ∈ range 13, ZZ A * 185e-7) - 2 * ∑ A ∈ range 13, ∑ j ∈ range 2, nl A j ≤ Sy.energy ψ -/ linarith only [l,m,t]

lemma mom {p:ℝ} (h:0< p) (u v:ℝ) : HI (fun t:ℝ=>(t+u)*(t+v)*exp (-p*t^2)) ((1/(2*p)+u*v)*√(π/p)) := …  -- left out, as it's proved elsewhere
lemma mom3 {p:ℝ} (h:0< p) (P:Space) (k) (u v:ℝ) : HI (fun x:Space=>(x k-u)*(x k-v)*G p P x) ((1/(2*p)+(P k-u)*(P k-v))*p3 (π/p)) := by
  let f:=fun (j:Fin 3) (t:ℝ)=>(if j=k then (t+(P k-u))*(t+(P k-v)) else 1)*exp (-p*t^2)
  have a (j):HI (f j) ((if j=k then 1/(2*p)+(P k-u)*(P k-v) else 1)*√(π/p)) := by
    unfold f; split_ifs; exact mom h _ _; /-> h✝ : ¬j = k  ⊢ HI (fun t => 1 * rexp (-p * t ^ 2)) (1 * √(π / p)) -/ exact HI.mul ⟨integrable_exp_neg_mul_sq h,integral_gaussian p⟩ 1
  have m:=(PiLp.volume_preserving_ofLp (Fin 3)).comp (measurePreserving_sub_right volume P)
  --> m : MeasurePreserving (WithLp.ofLp ∘ fun x => x - P) volume volume
  have e:=m.integral_comp ((MeasurableEquiv.subRight P).trans (MeasurableEquiv.toLp 2 (Fin 3→ℝ)).symm).measurableEmbedding (fun x=>∏j,f j (x j))
  --> e : ∫ (x : Space), ∏ j, f j ((WithLp.ofLp ∘ fun x => x - P) x j) = ∫ (y : Fin 3 → ℝ), ∏ j, f j (y j) ∂volume
  refine HI.cg ⟨m.integrable_comp_of_integrable (Integrable.fintype_prod fun j=>(a j).1),e⟩ (fun x=>?_) ?_
  --> x : Space
  --> ⊢ (x.ofLp k - u) * (x.ofLp k - v) * G p P x = ((fun x => ∏ i, f i (x i)) ∘ WithLp.ofLp ∘ fun x => x - P) x
  · simp only [Function.comp,f,prod_mul_distrib,prod_ite_eq',mem_univ,if_true,←exp_sum,←mul_sum,G,ns]; /-> ⊢ (x.ofLp k - u) * (x.ofLp k - v) * rexp (-p * ((x - P).ofLp 0 ^ 2 + (x - P).ofLp 1 ^ 2 + (x - P).ofLp 2 ^ 2)) = ((x - P).ofLp k + (P.ofLp k - u)) * ((x - P).ofLp k + (P.ofLp k - v)) * rexp (-p * ∑ i, (x - P).ofLp i ^ 2) -/ simp [Fin.sum_univ_three]
  --> ⊢ (1 / (2 * p) + (P.ofLp k - u) * (P.ofLp k - v)) * p3 (π / p) = ∫ (y : Fin 3 → ℝ), ∏ j, f j (y j) ∂volume
  · rw [integral_fintype_prod_volume_eq_prod]; simp only [(a _).2,prod_mul_distrib,prod_ite_eq',mem_univ,if_true]
    --> ⊢ … = (1 / (2 * p) + (P.ofLp k - u) * (P.ofLp k - v)) * ∏ x, √(π / p)
    rw [Fin.prod_univ_three,mul_self_sqrt (by positivity),p3]
lemma Gd (a A) : ContDiff ℝ (⊤:ℕ∞) (G a A) := (contDiff_const.mul ((contDiff_id.sub contDiff_const).norm_sq ℝ)).exp
lemma pdG (a A k x) : pd (G a A) k x= -2*a*(x k-A k)*G a A x := by
  have D:HasFDerivAt (G a A) _ x:=((((hasFDerivAt_id x).sub_const A).norm_sq).const_mul (-a)).exp
  --> D : HasFDerivAt (G a A) (rexp (-a * ‖id x - A‖ ^ 2) • -a • 2 • (innerSL ℝ) (id x - A) ∘SL ContinuousLinearMap.id ℝ Space) x
  rw [pd,D.fderiv]; simp [G,EuclideanSpace.inner_single_right]; /-> ⊢ rexp (-(a * ‖x - A‖ ^ 2)) * (a * (2 * (x.ofLp k - A.ofLp k))) = 2 * a * (x.ofLp k - A.ofLp k) * rexp (-(a * ‖x - A‖ ^ 2)) -/ ring
lemma kinI {a b:ℝ} (ha:0< a) (hb:0< b) (A B k) : HI (fun x=>pd (G a A) k x*pd (G b B) k x) (ov a b (‖A-B‖^2)*(a*b/(a+b))*(2-4*(a*b/(a+b))*(A k-B k)^2)) := by
  refine ((mom3 (add_pos ha hb) ((a+b)⁻¹•(a•A+b•B)) k (A k) (B k)).mul (4*a*b*exp (-(a*b/(a+b))*‖A-B‖^2))).cg (fun x=>?_) ?_
  --> x : Space
  --> ⊢ pd (G a A) k x * pd (G b B) k x = 4 * a * b * rexp (-(a * b / (a + b)) * ‖A - B‖ ^ 2) * ((x.ofLp k - A.ofLp k) * (x.ofLp k - B.ofLp k) * G (a + b) ((a + b)⁻¹ • (a • A + b • B)) x)
  · rw [pdG,pdG]; /-> ⊢ -2 * a * (x.ofLp k - A.ofLp k) * G a A x * (-2 * b * (x.ofLp k - B.ofLp k) * G b B x) = … -/ linear_combination 4*a*b*(x k-A k)*(x k-B k)*gmul ha hb A B x
  --> ⊢ … * … = 4 * a * b * rexp (-(a * b / (a + b)) * ‖A - B‖ ^ 2) * ((1 / (2 * (a + b)) + (((a + b)⁻¹ • (a • A + b • B)).ofLp k - A.ofLp k) * (((a + b)⁻¹ • (a • A + b • B)).ofLp k - B.ofLp k)) * p3 (π / (a + b)))
  · unfold ov; generalize exp _=e; simp; field_simp; /-> e : ℝ  ⊢ p3 (π / (a + b)) * e * 2 * ((a + b) * 2 - a * b * 4 * (A.ofLp k - B.ofLp k) ^ 2) = p3 (π / (a + b)) * e * 4 * (a + b + 2 * (a * A.ofLp k + b * B.ofLp k - (a + b) * A.ofLp k) * (a * A.ofLp k + b * B.ofLp k - (a + b) * B.ofLp k)) -/ ring
lemma p3m {a b:ℝ} (h:0≤ a) : p3 (a*b)=p3 a*p3 b := by simp only [p3,sqrt_mul h]; ring
lemma p3p {a:ℝ} (h:0< a) : 0< p3 a := by unfold p3; positivity
def Bl (f:Space→ℝ) (s y:ℝ) (P:Space) := Ni f ∧ HI f s ∧ 0< y ∧ ∀t,0< t→∀Q,HI (fun x=>G t Q x*f x) (s*sm t y (‖P-Q‖^2))
lemma blob {a b:ℝ} (ha:0< a) (hb:0< b) (A B) : Bl (fun x=>G a A x*G b B x) (ov a b (‖A-B‖^2)) (1/(a+b)) ((a+b)⁻¹•(a•A+b•B)) := by
  refine ⟨⟨(ovI ha hb A B).1,1,fun x=>by rw [norm_mul]; exact mul_le_one₀ (Gle ha _ _) (norm_nonneg _) (Gle hb _ _)⟩,ovI ha hb A B,by positivity,fun t ht Q=>?_⟩
  --> t : ℝ;  ht : 0 < t;  Q : Space
  --> ⊢ HI (fun x => G t Q x * (fun x => G a A x * G b B x) x) (ov a b (‖A - B‖ ^ 2) * sm t (1 / (a + b)) (‖(a + b)⁻¹ • (a • A + b • B) - Q‖ ^ 2))
  simp only [gmul ha hb,ov]; generalize exp _=e; generalize (a+b)⁻¹•(a•A+b•B)=P
  --> e : ℝ;  P : Space
  --> ⊢ HI (fun x => G t Q x * (e * G (a + b) P x)) (p3 (π / (a + b)) * e * sm t (1 / (a + b)) (‖P - Q‖ ^ 2))
  have hp:=add_pos ha hb; generalize a+b=p at *
  --> p : ℝ;  hp : 0 < p
  --> ⊢ HI (fun x => G t Q x * (e * G p P x)) (p3 (π / p) * e * sm t (1 / p) (‖P - Q‖ ^ 2))
  refine ((ovI hp ht P Q).mul e).cg (fun x=>by ring) ?_
  --> ⊢ p3 (π / p) * e * sm t (1 / p) (‖P - Q‖ ^ 2) = e * ov p t (‖P - Q‖ ^ 2)
  rw [ov,sm,show π/p=π/(p+t)*(1+t*(1/p)) by field_simp,p3m (by positivity),show t/(1+t*(1/p))=p*t/(p+t) by field_simp]
  --> ⊢ p3 (π / (p + t)) * p3 (1 + t * (1 / p)) * e * (rexp (-(p * t / (p + t)) * ‖P - Q‖ ^ 2) / p3 (1 + t * (1 / p))) = e * (p3 (π / (p + t)) * rexp (-(p * t / (p + t)) * ‖P - Q‖ ^ 2))
  have:=p3p (a:=1+t*(1/p)) (by positivity); generalize p3 (1+_)=z at *; /-> z : ℝ;  this : 0 < z  ⊢ p3 (π / (p + t)) * z * e * (… / z) = … -/ field_simp
lemma blob2 {f g s r y z P Q t} (a:Bl f s y P) (b:Bl g r z Q) (h:0< t) : HI (fun p:Space×Space=>G t p.2 p.1*(f p.1*g p.2)) (s*r*sm t (y+z) (‖P-Q‖^2)) := by
  have I:Integrable (fun p:Space×Space=>G t p.2 p.1*(f p.1*g p.2)) (volume.prod volume):=(a.1.i.mul_prod b.1.i).bdd_mul (Continuous.aestronglyMeasurable (by unfold G; fun_prop)) (.of_forall fun p=>Gle h _ _)
  have hy:=a.2.2.1; have hz:=b.2.2.1
  --> hy : 0 < y;  hz : 0 < z
  refine ⟨I,(integral_prod_symm _ I).trans (((b.2.2.2 (t/(1+t*y)) (by positivity) P).mul (s/p3 (1+t*y))).cg (fun x=>?_) ?_).2⟩
  --> x : Space
  --> ⊢ ∫ (x_1 : Space), G t (x_1, x).2 (x_1, x).1 * (f (x_1, x).1 * g (x_1, x).2) = s / p3 (1 + t * y) * (G (t / (1 + t * y)) P x * g x)
  · simp only [←mul_assoc,integral_mul_const]; rw [(a.2.2.2 t h x).2,sm,G,norm_sub_rev]; /-> ⊢ s * (rexp (-(t / (1 + t * y)) * ‖x - P‖ ^ 2) / p3 (1 + t * y)) * g x = s / p3 (1 + t * y) * rexp (-(t / (1 + t * y)) * ‖x - P‖ ^ 2) * g x -/ ring
  --> ⊢ s * r * sm t (y + z) (‖P - Q‖ ^ 2) = s / p3 (1 + t * y) * (r * sm (t / (1 + t * y)) z (‖Q - P‖ ^ 2))
  · rw [sm,sm,show 1+t*(y+z)=(1+t*y)*(1+t/(1+t*y)*z) by field_simp; ring,p3m (by positivity),div_div,norm_sub_rev]; /-> ⊢ s * r * (rexp (-(t / ((1 + t * y) * (1 + t / (1 + t * y) * z))) * ‖Q - P‖ ^ 2) / (p3 (1 + t * y) * p3 (1 + t / (1 + t * y) * z))) = s / p3 (1 + t * y) * (r * (rexp (-(t / ((1 + t * y) * (1 + t / (1 + t * y) * z))) * ‖Q - P‖ ^ 2) / p3 (1 + t / (1 + t * y) * z))) -/ ring
lemma symS (n) (f:ℕ→ℕ→ℝ) : ∑a∈range n,∑b∈range n,f a b=∑a∈range n,∑b∈range (a+1),wt a b*((f a b+f b a)/2) := by
  induction n with
  --> ⊢ ∑ a ∈ range 0, ∑ b ∈ range 0, f a b = ∑ a ∈ range 0, ∑ b ∈ range (a + 1), wt a b * ((f a b + f b a) / 2)
  | zero => simp
  | succ n ih =>
    --> ih : ∑ a ∈ range n, ∑ b ∈ range n, f a b = ∑ a ∈ range n, ∑ b ∈ range (a + 1), wt a b * ((f a b + f b a) / 2)
    --> ⊢ ∑ a ∈ range (n + 1), ∑ b ∈ range (n + 1), f a b = ∑ a ∈ range (n + 1), …
    conv_rhs => rw [sum_range_succ,←ih,sum_range_succ,sum_congr rfl (f:=fun b=>wt n b*_) (g:=fun b=>f n b+f b n) fun b m=>by simp [wt,(mem_range.1 m).ne]; /-> b : ℕ;  m : b ∈ range n  ⊢ 2 * ((f n b + f b n) / 2) = f n b + f b n -/ ring]
    --> ⊢ … = ∑ a ∈ range n, ∑ b ∈ range n, f a b + (∑ b ∈ range n, (f n b + f b n) + wt n n * ((f n n + f n n) / 2))
    simp [sum_range_succ,sum_add_distrib,wt]; /-> ⊢ ∑ x ∈ range n, ∑ b ∈ range n, f x b + ∑ b ∈ range n, f n b + (∑ x ∈ range n, f x n + f n n) = ∑ x ∈ range n, ∑ b ∈ range n, f x b + (∑ b ∈ range n, f n b + ∑ x ∈ range n, f x n + f n n) -/ ring
def bs (a) := G (ex a) (pt (ce a))
def lc (c:ℕ→ℝ) (x) := ∑a∈range 123,c a*bs a x
lemma Ss (a b) : S a b=S b a := by simp only [S,ov,de,add_comm (ex a),mul_comm (ex a),sub_sq_comm (ce a _)]
lemma bb (h:Facts) {a b} (m:a<123) (n:b<123) : Bl (fun x=>bs a x*bs b x) (S a b) (1/(ex a+ex b)) (pt (P a b)) := by
  have e:pt (P a b)=(ex a+ex b)⁻¹•(ex a•pt (ce a)+ex b•pt (ce b)) := by ext i; /-> i : Fin 3  ⊢ (pt (P a b)).ofLp i = ((ex a + ex b)⁻¹ • (ex a • pt (ce a) + ex b • pt (ce b))).ofLp i -/ fin_cases i <;> simp [pt,P] <;> ring
  rw [e,S,de,←ptd]; /-> ⊢ Bl (fun x => bs a x * bs b x) (ov (ex a) (ex b) (‖pt (ce a) - pt (ce b)‖ ^ 2)) (1 / (ex a + ex b)) ((ex a + ex b)⁻¹ • (ex a • pt (ce a) + ex b • pt (ce b))) -/ exact blob (h.fe a m) (h.fe b n) _ _
lemma lcI (h:Facts) (c d) : HI (fun x=>lc c x*lc d x) (∑a∈range 123,∑b∈range 123,c a*d b*S a b) :=
  (HI.rs _ fun a m=>HI.rs _ fun b n=>(bb h m n).2.1.mul _).cg (fun x=>ssm ..) rfl
lemma lcb (h:Facts) (c x) : ‖lc c x‖≤∑a∈range 123,|c a| := (norm_sum_le _ _).trans (rle fun a m=>by rw [norm_mul]; /-> ⊢ ‖c a‖ * ‖bs a x‖ ≤ |c a| -/ exact mul_le_of_le_one_right (norm_nonneg _) (Gle (h.fe a m) _ _))
lemma lcN (h:Facts) (c d) : Ni fun x=>lc c x*lc d x := ⟨(lcI h c d).1,_,fun x=>norm_mul_le_of_le (lcb h c x) (lcb h d x)⟩
lemma pdl (c k x) : pd (lc c) k x=∑a∈range 123,c a*pd (bs a) k x := by
  have D:HasFDerivAt (lc c) _ x:=HasFDerivAt.fun_sum (u:=range 123) fun a _=>((Gd (ex a) (pt (ce a))).differentiable (by simp) x).hasFDerivAt.const_mul (c a)
  --> D : HasFDerivAt (lc c) (∑ i ∈ range 123, c i • fderiv ℝ (G (ex i) (pt (ce i))) x) x
  rw [pd,D.fderiv]; /-> ⊢ (∑ i ∈ range 123, c i • fderiv ℝ (G (ex i) (pt (ce i))) x) (EuclideanSpace.single k 1) = … -/ simp [pd,bs]
lemma ortho (h:Facts) : ∀i<22,∀j<22,∫x,lc (C i) x*lc (C j) x=if i=j then 1 else 0 := by
  let u:=fun i x=>∑k∈range 22,T i k*lc (co k) x
  have m (i j):HI _ (M i j):=lcI h (co i) (co j)
  --> m : ∀ (i j : ℕ), HI (fun x => lc (co i) x * lc (co j) x) (M i j)
  have n (i):HI (fun x=>u i x*u i x) (TN i):=(HI.rs 22 fun a _=>HI.rs 22 fun b _=>(m a b).mul (T i a*T i b)).cg (fun x=>ssm ..) rfl
  let r:=fun i j=>∑b∈range 22,T j b*M i b
  have v (i j):HI (fun x=>lc (co i) x*u j x) (r i j):=(HI.rs 22 fun b _=>(m i b).mul (T j b)).cg (fun x=>by simp only [u,mul_sum]; sr) rfl
  have e (i) (l:i<22) (x):u i x=lc (co i) x-∑j∈range i,r i j/TN j*u j x := by
    have t (k):T i k=(if k=i then 1 else 0)-∑j∈range i,r i j/TN j*T j k := by rw [T]; push_cast; /-> ⊢ (if k = i then 1 else 0) - ∑ j ∈ range i, ((∑ b ∈ range 22, T j b * M i b) / ∑ a ∈ range 22, ∑ b ∈ range 22, T j a * T j b * M a b) * T j k = … -/ rfl
    simp only [u,t,sub_mul,sum_sub_distrib,sum_mul,mul_sum]; rw [sum_comm]; /-> ⊢ ∑ x_1 ∈ range 22, (if x_1 = i then 1 else 0) * lc (co x_1) x - ∑ y ∈ range i, ∑ x_1 ∈ range 22, r i y / TN y * T y x_1 * lc (co x_1) x = lc (co i) x - ∑ x_1 ∈ range i, ∑ i_1 ∈ range 22, r i x_1 / TN x_1 * (T x_1 i_1 * lc (co i_1) x) -/ simp [l,mul_assoc]
  have o (N) (l:N≤22):∀i< N,∀j< N,HI (fun x=>u i x*u j x) (if i=j then TN j else 0) := by
    induction N with
    --> l : 0 ≤ 22  ⊢ ∀ i < 0, ∀ j < 0, HI (fun x => u i x * u j x) (if i = j then TN j else 0)
    | zero => simp
    | succ N ih =>
      --> ih : N ≤ 22 → ∀ i < N, ∀ j < N, HI (fun x => u i x * u j x) (if i = j then TN j else 0)
      --> l : N + 1 ≤ 22  ⊢ ∀ i < N + 1, ∀ j < N + 1, HI (fun x => u i x * u j x) (if i = j then TN j else 0)
      have ih:=ih (by omega)
      --> ih : ∀ i < N, ∀ j < N, HI (fun x => u i x * u j x) (if i = j then TN j else 0)
      have z (j) (p:j< N):HI (fun x=>u N x*u j x) 0:=((v N j).sub (HI.rs N fun i q=>(ih i q j p).mul (r N i/TN i))).cg (fun x=>by rw [e N l]; simp only [sub_mul,sum_mul,mul_assoc]) (by simp [p,(h.fT j (by omega)).ne'])
      intro i a j b
      --> i : ℕ;  a : i < N + 1;  j : ℕ;  b : j < N + 1
      by_cases q:i=j
      --> q : i = j
      · simpa [q] using n j
      --> q : ¬i = j
      by_cases p:i=N
      --> p : i = N
      · rw [if_neg q,p]; /-> ⊢ HI (fun x => u N x * u j x) 0 -/ exact z j (by omega)
      --> p : ¬i = N
      by_cases s:j=N
      --> s : j = N
      · rw [if_neg q,s]; /-> ⊢ HI (fun x => u i x * u N x) 0 -/ exact (z i (by omega)).cg (fun _=>mul_comm _ _) rfl
      --> s : ¬j = N
      exact ih i (by omega) j (by omega)
  have c (i x):lc (C i) x=u i x/√(TN i) := by simp only [lc,C,u,sum_mul,mul_sum,sum_div]; rw [sum_comm]; /-> ⊢ ∑ y ∈ range 22, ∑ x_1 ∈ range 123, T i y / √(TN i) * co y x_1 * bs x_1 x = ∑ x_1 ∈ range 22, ∑ i_1 ∈ range 123, T i x_1 * (co x_1 i_1 * bs i_1 x) / √(TN i) -/ sr
  refine fun i a j b=>(((o 22 le_rfl i a j b).mul (√(TN i)*√(TN j))⁻¹).cg (fun x=>by rw [c,c]; ring) ?_).2
  --> i : ℕ;  a : i < 22;  j : ℕ;  b : j < 22
  --> ⊢ (if i = j then 1 else 0) = (√(TN i) * √(TN j))⁻¹ * if i = j then TN j else 0
  split_ifs with q
  --> q : i = j  ⊢ 1 = (√(TN i) * √(TN j))⁻¹ * TN j
  · rw [q,mul_self_sqrt (h.fT j b).le,inv_mul_cancel₀ (h.fT j b).ne']
  --> q : ¬i = j  ⊢ 0 = (√(TN i) * √(TN j))⁻¹ * 0
  · simp
def ga (x y) := ∑i∈range 22,lc (C i) x*lc (C i) y
lemma DE (f:ℕ→ℕ→ℝ) : ∑i∈range 22,∑a∈range 123,∑b∈range 123,C i a*C i b*f a b=∑a∈range 123,∑b∈range 123,D a b*f a b := by
  simp only [D,sum_mul]; rw [sum_comm]; /-> ⊢ ∑ y ∈ range 123, ∑ x ∈ range 22, ∑ b ∈ range 123, C x y * C x b * f y b = ∑ x ∈ range 123, ∑ b ∈ range 123, ∑ i ∈ range 22, C i x * C i b * f x b -/ exact sum_congr rfl fun _ _=>sum_comm
lemma gaE (x y) : ga x y=∑a∈range 123,∑b∈range 123,D a b*(bs a x*bs b y) := by simp only [ga,lc,ssm]; /-> ⊢ ∑ i ∈ range 22, ∑ i_1 ∈ range 123, ∑ j ∈ range 123, C i i_1 * C i j * (bs i_1 x * bs j y) = … -/ exact DE _
lemma gan (x) : 0≤ ga x x := sum_nonneg fun _ _=>mul_self_nonneg _
lemma gsa {n} {a c:ℕ→ℝ} (h:∀k< n,0< a k ∧ 0≤ c k) {x y:ℝ} (p:0≤ x) (q:x≤ y) : ∑k∈range n,c k*exp (-a k*y^2)≤∑k∈range n,c k*exp (-a k*x^2) := rle fun k m=>by
  --> ⊢ c k * rexp (-a k * y ^ 2) ≤ c k * rexp (-a k * x ^ 2)
  obtain ⟨_,_⟩:=h k m; simp only [neg_mul]; /-> left✝ : 0 < a k;  right✝ : 0 ≤ c k  ⊢ c k * rexp (-(a k * y ^ 2)) ≤ c k * rexp (-(a k * x ^ 2)) -/ gcongr
lemma attr (h:Facts) (A) : EA A≤∑a∈range 22,∫x,vv ‖x-pt (X A)‖*(lc (C a) x*lc (C a) x) := by
  have a (a b) (m:a<123) (n:b<123):HI (fun x=>GN ‖x-pt (X A)‖*(bs a x*bs b x)) (S a b*sn (1/(ex a+ex b)) (∑c∈range 3,(P a b c-X A c)^2)):=
    ((HI.rs 62 fun k l=>((bb h m n).2.2.2 _ (h.fn k l).1 (pt (X A))).mul (nc k)).sub ((bb h m n).2.1.mul 0.000001)).cg (fun x=>by simp only [GN,G,sub_mul,sum_mul,mul_assoc]) (by simp only [sn,ptd,mul_left_comm (nc _),←mul_sum]; /-> a b : ℕ;  m : a < 123;  n : b < 123  ⊢ S a b * (∑ k ∈ range 62, nc k * sm (na k) (1 / (ex a + ex b)) (∑ c ∈ range 3, (P a b c - X A c) ^ 2) - 1e-6) = S a b * ∑ i ∈ range 62, nc i * sm (na i) (1 / (ex a + ex b)) (∑ c ∈ range 3, (P a b c - X A c) ^ 2) - 1e-6 * S a b -/ ring)
  have b:HI (fun x=>GN ‖x-pt (X A)‖*ga x x) (EA A):=(HI.rs _ fun i m=>HI.rs _ fun j n=>(a i j m n).mul (D i j)).cg (fun x=>by simp only [gaE,mul_sum]; sr) rfl
  refine b.lea (HI.rs 22 fun i _=>.of ((lcN h _ _).im (vI.comp_sub_right _))) ((volume.ae_ne (pt (X A))).mono fun x n=>?_)
  --> x : Space;  n : x ≠ pt (X A)
  --> ⊢ GN ‖x - pt (X A)‖ * ga x x ≤ ∑ i ∈ range 22, vv ‖x - pt (X A)‖ * (lc (C i) x * lc (C i) x)
  rw [←mul_sum]
  --> ⊢ GN ‖x - pt (X A)‖ * ga x x ≤ vv ‖x - pt (X A)‖ * ∑ i ∈ range 22, lc (C i) x * lc (C i) x
  exact mul_le_mul_of_nonneg_right (below (F:=GN) (fun _ _ p q=>sub_le_sub_right (gsa h.fn p q) _) h.fGN (norm_sub_pos_iff.2 n)) (gan x)
lemma above (h:Facts) {r:ℝ} (p:0≤ r) : vv r≤ GU r+3*(exp (-1000000*r)/r) := by
  have a:0.000011≤ GU r:=le_add_of_nonneg_left (sum_nonneg fun k m=>mul_nonneg (h.fu k (mem_range.1 m)).2 (exp_pos _).le)
  have b:0≤ exp (-1000000*r)/r := by positivity
  rcases cover gr 900000 r with k|k|⟨i,l,m,n⟩
  --> k : r ≤ gr 0
  · norm_num [gr] at k
    --> k : r ≤ 1 / 1000000
    have:vv r≤3*(exp (-1000000*r)/r) := by
      rw [vv,←mul_div_assoc]; apply div_le_div_of_nonneg_right _ p
      --> ⊢ rexp (-0.25 * r) ≤ 3 * rexp (-1000000 * r)
      have k2:r≤1/1000000 := by linarith only [k]
      have e1:=add_one_le_exp (-1000000*r)
      --> e1 : -1000000 * r + 1 ≤ rexp (-1000000 * r)
      refine (exp_le_one_iff.2 (mul_nonpos_of_nonpos_of_nonneg (by norm_num) p)).trans ?_
      --> ⊢ 1 ≤ 3 * rexp (-1000000 * r)
      linarith only [k2,e1,add_one_le_exp (-1000000*r+1),show exp (-1000000*r+1)≤ exp (-1000000*r)*3 by rw [exp_add]; /-> ⊢ rexp (-1000000 * r) * rexp 1 ≤ rexp (-1000000 * r) * 3 -/ exact mul_le_mul_of_nonneg_left exp_one_lt_three.le (exp_pos _).le]
    linarith
  --> k : gr 900000 ≤ r
  · linarith [vanti (grp _) k,h.fGU.1]
  --> i : ℕ;  l : i < 900000;  m : gr i ≤ r;  n : r ≤ gr (i + 1)
  · have:GU (gr (i+1))≤ GU r:=add_le_add (gsa h.fu p n) le_rfl
    linarith [vanti (grp _) m,h.fGU.2 i l]
lemma GamE (x y) : 2*(ga x x*ga y y)-ga x y*ga x y=∑a∈range 123,∑b∈range (a+1),wt a b*∑c∈range 123,∑d∈range (c+1),wt c d*((2*D a b*D c d-(D a c*D b d+D a d*D b c)/2)*((bs a x*bs b x)*(bs c y*bs d y))) := by
  have Ds (a b):D a b=D b a := by unfold D; /-> ⊢ ∑ i ∈ range 22, C i a * C i b = ∑ i ∈ range 22, C i b * C i a -/ sr
  simp only [gaE]; generalize (123:ℕ)=n
  --> n : ℕ
  --> ⊢ 2 * ((∑ a ∈ range n, ∑ b ∈ range n, D a b * (bs a x * bs b x)) * ∑ a ∈ range n, ∑ b ∈ range n, D a b * (bs a y * bs b y)) - (∑ a ∈ range n, ∑ b ∈ range n, D a b * (bs a x * bs b y)) * ∑ a ∈ range n, ∑ b ∈ range n, D a b * (bs a x * bs b y) = ∑ a ∈ range n, ∑ b ∈ range (a + 1), wt a b * ∑ c ∈ range n, …
  trans ∑a∈range n,∑b∈range n,∑c∈range n,∑d∈range n,(2*D a b*D c d-D a c*D b d)*((bs a x*bs b x)*(bs c y*bs d y))
  --> ⊢ … = ∑ a ∈ range n, ∑ b ∈ range n, ∑ c ∈ range n, ∑ d ∈ range n, (2 * D a b * D c d - D a c * D b d) * …
  · simp only [sub_mul,sum_sub_distrib]; congr 1
    --> ⊢ … = ∑ x_1 ∈ range n, ∑ x_2 ∈ range n, ∑ x_3 ∈ range n, ∑ x_4 ∈ range n, 2 * D x_1 x_2 * D x_3 x_4 * (bs x_1 x * bs x_2 x * (bs x_3 y * bs x_4 y))
    · simp only [sum_mul]; simp only [mul_sum]; /-> ⊢ ∑ x_1 ∈ range n, ∑ x_2 ∈ range n, ∑ x_3 ∈ range n, ∑ i ∈ range n, 2 * (D x_1 x_2 * (bs x_1 x * bs x_2 x) * (D x_3 i * (bs x_3 y * bs i y))) = … -/ sr
    --> ⊢ … = ∑ x_1 ∈ range n, ∑ x_2 ∈ range n, ∑ x_3 ∈ range n, ∑ x_4 ∈ range n, D x_1 x_3 * D x_2 x_4 * (bs x_1 x * bs x_2 x * (bs x_3 y * bs x_4 y))
    · simp only [sum_mul_sum]; /-> ⊢ ∑ x_1 ∈ range n, ∑ x_2 ∈ range n, ∑ i ∈ range n, ∑ j ∈ range n, D x_1 i * (bs x_1 x * bs i y) * (D x_2 j * (bs x_2 x * bs j y)) = … -/ sr
  --> ⊢ ∑ a ∈ range n, ∑ b ∈ range n, ∑ c ∈ range n, ∑ d ∈ range n, (2 * D a b * D c d - D a c * D b d) * … = ∑ a ∈ range n, ∑ b ∈ range (a + 1), wt a b * ∑ c ∈ range n, ∑ d ∈ range (c + 1), wt c d * ((2 * D a b * D c d - (D a c * D b d + D a d * D b c) / 2) * (bs a x * bs b x * (bs c y * bs d y)))
  rw [symS]; refine sum_congr rfl fun a _=>sum_congr rfl fun b _=>?_
  --> a : ℕ;  x✝¹ : a ∈ range n;  b : ℕ;  x✝ : b ∈ range (a + 1)
  --> ⊢ wt a b * ((… + ∑ c ∈ range n, ∑ d ∈ range n, (2 * D b a * D c d - D b c * D a d) * (bs b x * bs a x * (bs c y * bs d y))) / 2) = …
  congr 1; simp only [←sum_add_distrib,sum_div]
  --> ⊢ ∑ x_1 ∈ range n, ∑ i ∈ range n, ((2 * D a b * D x_1 i - D a x_1 * D b i) * (bs a x * bs b x * (bs x_1 y * bs i y)) + (2 * D b a * D x_1 i - D b x_1 * D a i) * (bs b x * bs a x * (bs x_1 y * bs i y))) / 2 = …
  rw [symS]; refine sum_congr rfl fun c _=>sum_congr rfl fun d _=>?_
  --> c : ℕ;  x✝¹ : c ∈ range n;  d : ℕ;  x✝ : d ∈ range (c + 1)
  --> ⊢ wt c d * ((((2 * D a b * D c d - D a c * D b d) * … + (2 * D b a * D c d - D b c * D a d) * (bs b x * bs a x * (bs c y * bs d y))) / 2 + ((2 * D a b * D d c - D a d * D b c) * (bs a x * bs b x * (bs d y * bs c y)) + (2 * D b a * D d c - D b d * D a c) * (bs b x * bs a x * (bs d y * bs c y))) / 2) / 2) = wt c d * ((2 * D a b * D c d - (D a c * D b d + D a d * D b c) / 2) * (bs a x * bs b x * (bs c y * bs d y)))
  rw [Ds b a,Ds d c]; /-> ⊢ wt c d * (((… + (2 * D a b * D c d - D b c * D a d) * …) / 2 + ((2 * D a b * D c d - D a d * D b c) * … + (2 * D a b * D c d - D b d * D a c) * …) / 2) / 2) = … -/ ring
lemma repu (h:Facts) : ∑a∈range 22,∑b∈range 22,(2*g2 (fun i=>lc (C i)) a a b b-g2 (fun i=>lc (C i)) a b b a)≤ EE+132*MM*(4*π/1000000^2) := by
  have e (a b c d) (k:a<123) (l:b<123) (m:c<123) (n:d<123):HI (fun p:Space×Space=>GU ‖p.1-p.2‖*((bs a p.1*bs b p.1)*(bs c p.2*bs d p.2))) (eri a b c d) := by
    have u:=bb h k l; have v:=bb h m n
    --> u : Bl (fun x => bs a x * bs b x) (S a b) (1 / (ex a + ex b)) (pt (P a b))
    --> v : Bl (fun x => bs c x * bs d x) (S c d) (1 / (ex c + ex d)) (pt (P c d))
    have w:HI (fun p:Space×Space=>(bs a p.1*bs b p.1)*(bs c p.2*bs d p.2)) (S a b*S c d):=⟨u.1.i.mul_prod v.1.i,by rw [←u.2.1.2,←v.2.1.2,←integral_prod_mul]; /-> ⊢ ∫ (x : Space × Space), (fun p => bs a p.1 * bs b p.1 * (bs c p.2 * bs d p.2)) x = ∫ (z : Space × Space), bs a z.1 * bs b z.1 * (bs c z.2 * bs d z.2) ∂volume.prod volume -/ rfl⟩
    exact ((HI.rs NU fun k l=>(blob2 u v (h.fu k l).1).mul (uc k)).add (w.mul 0.000011)).cg (fun p=>by simp only [GU,G,add_mul,sum_mul,mul_assoc]) (by simp only [eri,su,ptd,mul_left_comm (uc _),←mul_sum]; /-> ⊢ S a b * S c d * (∑ k ∈ range NU, uc k * sm (ua k) (1 / (ex a + ex b) + 1 / (ex c + ex d)) (∑ k ∈ range 3, (P a b k - P c d k) ^ 2) + 11e-6) = S a b * S c d * ∑ i ∈ range NU, uc i * sm (ua i) (1 / (ex a + ex b) + 1 / (ex c + ex d)) (∑ k ∈ range 3, (P a b k - P c d k) ^ 2) + 11e-6 * (S a b * S c d) -/ ring)
  have E:HI (fun p:Space×Space=>GU ‖p.1-p.2‖*(2*(ga p.1 p.1*ga p.2 p.2)-ga p.1 p.2*ga p.1 p.2)) EE:=
    (HI.rs 123 fun a k=>HI.rs (a+1) fun b l=>(HI.rs 123 fun c m=>HI.rs (c+1) fun d n=>((e a b c d k (by omega) m (by omega)).mul (2*D a b*D c d-(D a c*D b d+D a d*D b c)/2)).mul (wt c d)).mul (wt a b)).cg (fun p=>by rw [GamE]; simp only [mul_sum]; sr) rfl
  have N:HI (fun x=>ga x x) 22:=(HI.rs 22 fun i l=>⟨(lcN h _ _).i,ortho h i l i l⟩).cg (fun _=>rfl) (by simp)
  have I (a b c d):=HI.of (pairI (lcN h (C a) (C b)) (lcN h (C c) (C d)))
  --> I : ∀ (a b c d : ℕ), HI (fun p => vv ‖p.1 - p.2‖ * (lc (C a) p.1 * lc (C b) p.1) * (lc (C c) p.2 * lc (C d) p.2)) (∫ (x : Space × Space), vv ‖x.1 - x.2‖ * (lc (C a) x.1 * lc (C b) x.1) * (lc (C c) x.2 * lc (C d) x.2))
  refine ((HI.rs 22 fun a _=>HI.rs 22 fun b _=>((I a a b b).mul 2).sub (I a b b a)).le (E.add ((convI (yI (l:=1000000) (by norm_num)) N).mul (6*MM))) fun ⟨x,y⟩=>?_).trans_eq (by ring)
  --> x✝ : Space × Space;  x y : Space  ⊢ (long)
  dsimp only
  --> ⊢ ∑ i ∈ range 22, ∑ i_1 ∈ range 22, (2 * (vv ‖x - y‖ * (lc (C i) x * lc (C i) x) * (lc (C i_1) y * lc (C i_1) y)) - vv ‖x - y‖ * (lc (C i) x * lc (C i_1) x) * (lc (C i_1) y * lc (C i) y)) ≤ GU ‖x - y‖ * (2 * (ga x x * ga y y) - ga x y * ga x y) + 6 * MM * (ga y y * (rexp (-1000000 * ‖x - y‖) / ‖x - y‖))
  trans vv ‖x-y‖*(2*(ga x x*ga y y)-ga x y*ga x y)
  --> ⊢ … ≤ vv ‖x - y‖ * …
  · apply le_of_eq; simp only [ga,sum_mul_sum]; simp only [mul_sum,←sum_sub_distrib]; /-> ⊢ … = ∑ x_1 ∈ range 22, ∑ i ∈ range 22, vv ‖x - y‖ * (2 * (lc (C x_1) x * lc (C x_1) x * (lc (C i) y * lc (C i) y)) - lc (C x_1) x * lc (C x_1) y * (lc (C i) x * lc (C i) y)) -/ sr
  --> ⊢ vv ‖x - y‖ * … ≤ GU ‖x - y‖ * (2 * (ga x x * ga y y) - ga x y * ga x y) + …
  have cs:ga x y*ga x y≤ ga x x*ga y y := by simpa only [sq,ga] using sum_mul_sq_le_sq_mul_sq (range 22) (fun i=>lc (C i) x) (fun i=>lc (C i) y)
  have m:ga x x≤ MM:=rle fun i _=>by rw [sq]; /-> i : ℕ;  x✝ : i < 22  ⊢ lc (C i) x * lc (C i) x ≤ (∑ a ∈ range 123, |C i a|) * ∑ a ∈ range 123, |C i a| -/ exact (le_norm_self _).trans (norm_mul_le_of_le (lcb h _ x) (lcb h _ x))
  have a:=mul_le_mul_of_nonneg_right (above h (norm_nonneg (x-y))) (show 0≤2*(ga x x*ga y y)-ga x y*ga x y by linarith [mul_self_nonneg (ga x y)])
  --> a : vv ‖x - y‖ * (2 * (ga x x * ga y y) - ga x y * ga x y) ≤ (GU ‖x - y‖ + 3 * (rexp (-1000000 * ‖x - y‖) / ‖x - y‖)) * (2 * (ga x x * ga y y) - ga x y * ga x y)
  have s:0≤ exp (-1000000*‖x-y‖)/‖x-y‖ := by positivity
  linarith [mul_nonneg s (mul_self_nonneg (ga x y)),mul_le_mul_of_nonneg_left m (mul_nonneg s (gan y))]
lemma upper (h:Facts) {B} (l:upp< B) : ∃f,Sy.IsState f ∧ Sy.energy f< B := by
  have K (i j k):=(HI.rs 123 fun a m=>HI.rs 123 fun b n=>(kinI (h.fe a m) (h.fe b n) (pt (ce a)) (pt (ce b)) k).mul (C i a*C j b)).cg (g:=fun x=>pd (lc (C i)) k x*pd (lc (C j)) k x) (fun x=>by simp only [pdl,ssm,bs]) rfl
  --> K : ∀ (i j : ℕ) (k : Fin 3), HI (fun x => pd (lc (C i)) k x * pd (lc (C j)) k x) (∑ i_1 ∈ range 123, ∑ i_2 ∈ range 123, C i i_1 * C j i_2 * (ov (ex i_1) (ex i_2) (‖pt (ce i_1) - pt (ce i_2)‖ ^ 2) * (ex i_1 * ex i_2 / (ex i_1 + ex i_2)) * (2 - 4 * (ex i_1 * ex i_2 / (ex i_1 + ex i_2)) * ((pt (ce i_1)).ofLp k - (pt (ce i_2)).ofLp k) ^ 2)))
  refine slater h (fun i=>lc (C i)) (fun i=>ContDiff.sum fun a _=>contDiff_const.mul (Gd _ _)) (fun _ _=>lcN h _ _) (ortho h) (fun i j k=>(K i j k).1) ?_
  --> ⊢ ((EN + ∑ k, ∑ a ∈ range 22, ∫ (x : Space), pd (lc (C a)) k x * pd (lc (C a)) k x) - 2 * ∑ A ∈ range 13, ZZ A * ∑ a ∈ range 22, ∫ (x : Space), vv ‖x - pt (X A)‖ * (lc (C a) x * lc (C a) x)) + ∑ a ∈ range 22, ∑ b ∈ range 22, (2 * g2 (fun i => lc (C i)) a a b b - g2 (fun i => lc (C i)) a b b a) < B
  have e:(∑k,∑a∈range 22,∫x,pd (lc (C a)) k x*pd (lc (C a)) k x)=EK := by
    have p (f) (k:Fin 3):pt f k=f k := by fin_cases k <;> rfl
    rw [EK,sum_range (n:=3)]; refine sum_congr rfl fun k _=>?_
    --> k : Fin 3;  x✝ : k ∈ univ
    --> ⊢ … = ∑ a ∈ range 123, ∑ b ∈ range 123, D a b * (S a b * (ex a * ex b / (ex a + ex b)) * (2 - 4 * (ex a * ex b / (ex a + ex b)) * (ce a ↑k - ce b ↑k) ^ 2))
    simp only [(K _ _ _).2]; rw [DE]; /-> ⊢ ∑ a ∈ range 123, ∑ b ∈ range 123, D a b * (ov (ex a) (ex b) (‖pt (ce a) - pt (ce b)‖ ^ 2) * (ex a * ex b / (ex a + ex b)) * (2 - 4 * (ex a * ex b / (ex a + ex b)) * ((pt (ce a)).ofLp k - (pt (ce b)).ofLp k) ^ 2)) = … -/ simp only [ptd,p,S,de]
  have a:=rle fun A m=>mul_le_mul_of_nonneg_left (attr h A) (h.f0 0 two_pos A m).1.le
  --> a : ∑ i ∈ range 13, ZZ i * EA i ≤ ∑ i ∈ range 13, ZZ i * ∑ a ∈ range 22, ∫ (x : Space), vv ‖x - pt (X i)‖ * (lc (C a) x * lc (C a) x)
  have r:=repu h
  --> r : ∑ a ∈ range 22, ∑ b ∈ range 22, (2 * g2 (fun i => lc (C i)) a a b b - g2 (fun i => lc (C i)) a b b a) ≤ EE + 132 * MM * (4 * π / 1000000 ^ 2)
  unfold upp at l; /-> l : EN + EK - 2 * ∑ A ∈ range 13, ZZ A * EA A + EE + 132 * MM * (4 * π / ↑(1000000 ^ 2)) < B -/ linarith only [e,a,r,l]
theorem main : Facts → Claim (-280.8936) ∧ ¬Claim (-221.825) := by
  intro h
  --> h : Facts
  obtain ⟨f,s,l⟩:=upper h h.fin.2
  --> f : (Fin 44 → Space) → ℝ;  s : Sy.IsState f;  l : Sy.energy f < -221.825
  have b:∀e∈Sy.energy '' {ψ|Sy.IsState ψ},(-280.8936:ℝ)≤ e := by
    rintro _ ⟨g,t,rfl⟩; /-> g : (Fin 44 → Space) → ℝ;  t : g ∈ {ψ | Sy.IsState ψ}  ⊢ -280.8936 ≤ Sy.energy g -/ exact le_trans h.fin.1 (lower h t)
  have m:Sy.energy f∈Sy.energy '' {ψ|Sy.IsState ψ}:=⟨f,s,rfl⟩
  exact ⟨le_csInf ⟨_,m⟩ b,not_le.2 ((csInf_le ⟨_,b⟩ m).trans_lt l)⟩
```
